# BeHO far from a surface: bounds proved in Lean

## Problem

I want rigorous lower and upper bounds on the energy of interaction between a distant surface and the radical BeHO (SMILES [BeH][O]), in hartree. A perfect conductor fills the half-space z ≤ 0, where the wave function vanishes, and the lowest nucleus is at z = 15 bohr. Each charge q has an instantaneous mirror image of charge −q, and the energy includes half of the Coulomb energy between all the charges and all the images. The interaction is the lowest energy with the surface minus that without it. Otherwise the Hamiltonian is the nonrelativistic Coulomb one, with fixed point nuclei, and the energy includes their repulsion. The Lean file below gives their positions in bohr.

## Result

The exact value is between -6.735 and 3.72901.

## The claim in Lean 4

```lean
import Mathlib

open MeasureTheory

abbrev Space := EuclideanSpace ℝ (Fin 3)

/-- `N` quantum particles: their masses, their potential energy, and a condition on their wave function. -/
structure Particles (N : ℕ) where
  mass : Fin N → ℝ
  potential : (Fin N → Space) → ℝ
  Allowed : ((Fin N → Space) → ℝ) → Prop

def Particles.IsState {N : ℕ} (S : Particles N) (ψ : (Fin N → Space) → ℝ) : Prop :=
  ContDiff ℝ (⊤ : ℕ∞) ψ ∧ HasCompactSupport ψ ∧ S.Allowed ψ ∧ ∫ x, ψ x ^ 2 = 1

noncomputable def kinetic {N : ℕ} (mass : Fin N → ℝ) (ψ : (Fin N → Space) → ℝ)
    (x : Fin N → Space) : ℝ :=
  ∑ i, ∑ k, fderiv ℝ ψ x (Pi.single i (EuclideanSpace.single k 1)) ^ 2 / (2 * mass i)

noncomputable def Particles.energy {N : ℕ} (S : Particles N) (ψ : (Fin N → Space) → ℝ) : ℝ :=
  ∫ x, (kinetic S.mass ψ x + S.potential x * ψ x ^ 2)

noncomputable def Particles.groundEnergy {N : ℕ} (S : Particles N) : ℝ :=
  sInf (S.energy '' {ψ | S.IsState ψ})

/-- The Pauli principle for electrons, of which the first `up` have spin up and the rest spin down. -/
def Pauli {N : ℕ} (up : ℕ) (ψ : (Fin N → Space) → ℝ) : Prop :=
  ∀ i j : Fin N, i ≠ j → (i.val < up ↔ j.val < up) → ∀ x, ψ (x ∘ Equiv.swap i j) = -ψ x

/-- The Coulomb energy of electrons at `x`, among nuclei given as (charge, position). -/
noncomputable def coulomb {N : ℕ} (nuclei : List (ℝ × Space)) (x : Fin N → Space) : ℝ :=
  ∑ i, ((∑ j ∈ Finset.Iio i, 1 / ‖x i - x j‖) - (nuclei.map fun n => n.1 / ‖x i - n.2‖).sum)

/-- The Coulomb repulsion of the nuclei, with each pair counted once. -/
noncomputable def nuclearRepulsion : List (ℝ × Space) → ℝ
  | [] => 0
  | n :: rest => (rest.map fun m => n.1 * m.1 / ‖n.2 - m.2‖).sum + nuclearRepulsion rest

/-- `N` electrons, `up` of them with spin up, among fixed nuclei. -/
noncomputable def molecule (N up : ℕ) (nuclei : List (ℝ × Space)) : Particles N where
  mass _ := 1
  potential x := coulomb nuclei x + nuclearRepulsion nuclei
  Allowed := Pauli up

/-- The same particles, with a further condition on their wave function. -/
def Particles.restrict {N : ℕ} (S : Particles N) (P : ((Fin N → Space) → ℝ) → Prop) : Particles N :=
  { S with Allowed := fun ψ => S.Allowed ψ ∧ P ψ }

/-- The same particles, with `V` added to their potential energy. -/
def Particles.perturb {N : ℕ} (S : Particles N) (V : (Fin N → Space) → ℝ) : Particles N :=
  { S with potential := fun x => S.potential x + V x }

/-- The energy levels, by the min-max principle. They are counted from 0, with multiplicity. -/
noncomputable def Particles.level {N : ℕ} (S : Particles N) (k : ℕ) : ℝ :=
  sInf {E | ∃ ψ : Fin (k + 1) → (Fin N → Space) → ℝ, ∀ c : Fin (k + 1) → ℝ, ∑ a, c a ^ 2 = 1 →
    S.IsState (∑ a, c a • ψ a) ∧ S.energy (∑ a, c a • ψ a) ≤ E}

noncomputable def mean {N : ℕ} (f ψ : (Fin N → Space) → ℝ) : ℝ :=
  ∫ x, f x * ψ x ^ 2

/-- The value of `A` in the ground state, or its least value if there are several: the lower limit of
`A ψ` as the energy of `ψ` tends to the lowest. -/
noncomputable def Particles.groundValue {N : ℕ} (S : Particles N) (A : ((Fin N → Space) → ℝ) → ℝ) : ℝ :=
  sSup {a | ∃ ε > 0, ∀ ψ, S.IsState ψ → S.energy ψ ≤ S.groundEnergy + ε → a ≤ A ψ}

/-- The same particles, kept inside `region` by a hard wall. -/
def Particles.confine {N : ℕ} (S : Particles N) (region : Set Space) : Particles N :=
  S.restrict fun ψ => ∀ x, ψ x ≠ 0 → ∀ i, x i ∈ region

/-- The energy of the nuclei, and of electrons at `x`, with their images in a conductor that fills z ≤ 0. -/
noncomputable def imageEnergy {N : ℕ} (nuclei : List (ℝ × Space)) (x : Fin N → Space) : ℝ :=
  let charges : List (ℝ × Space) := nuclei ++ List.ofFn fun i => (-1, x i)
  (charges.map fun a =>
    (charges.map fun b => a.1 * -b.1 / ‖a.2 - !₂[b.2 0, b.2 1, -b.2 2]‖).sum).sum / 2

/-- `molecule` above a surface that its electrons can't enter. The images are `κ` times a conductor's. -/
noncomputable def aboveSurface (κ : ℝ) (N up : ℕ) (nuclei : List (ℝ × Space)) : Particles N :=
  ((molecule N up nuclei).perturb fun x => κ * imageEnergy nuclei x).confine {r | 0 < r 2}

noncomputable def nuclei : List (ℝ × Space) :=
  [(4, !₂[1.533, 0, 15]), (8, !₂[-1.27, 0, 15]), (1, !₂[4.026, 0, 15])]

noncomputable def quantity : ℝ :=
  (aboveSurface 1 13 7 nuclei).groundEnergy - (molecule 13 7 nuclei).groundEnergy

def Claim (bound : ℝ) : Prop :=
  bound ≤ quantity
```

No numerical facts are assumed, so `Facts` below is just `True`.

## Proof

Comments that start with `-->` or `/->` are Lean's own output: what is new in the first goal and its hypotheses before the next tactic, apart from very long entries. In them, … is a subterm that hasn't changed since that goal or hypothesis was last shown.

```lean
open MeasureTheory
set_option maxHeartbeats 1500000
set_option maxRecDepth 4000
noncomputable section
noncomputable section
abbrev I := Fin 13
abbrev X := I → Space
instance haarX : (volume : Measure X).IsAddHaarMeasure := Measure.pi.isAddHaarMeasure _
structure Good (f:X→ℝ) : Prop where
  s : ContDiff ℝ (⊤:ℕ∞) f
  c : HasCompactSupport f
lemma Good.d {f} (h:Good f) : Differentiable ℝ f := h.s.differentiable (by simp)
def ee (i:I) (k:Fin 3) : X := Pi.single i (EuclideanSpace.single k 1)
def D (f:X→ℝ) (i:I) (k:Fin 3) (x:X) := fderiv ℝ f x (ee i k)
lemma Good.dd {f} (h:Good f) (i k) : Good (D f i k) :=
  ⟨(h.s.fderiv_right (by simp)).clm_apply contDiff_const,h.c.fderiv_apply ℝ _⟩
lemma Good.sq {f} (h:Good f) : Good (fun x=>f x^2) := ⟨h.s.pow 2,h.c.comp_left (g:=fun t:ℝ=>t^2) (by simp)⟩
lemma Good.i {f} (h:Good f) : Integrable f := h.s.continuous.integrable_of_hasCompactSupport h.c
def den (w:I→ℝ) (V f:X→ℝ) (x:X) := (∑ i,w i*∑ k,D f i k x^2)/2+V x*f x^2
def In (f V:X→ℝ) := Integrable fun x=>V x*f x^2
lemma Good.den {f V} (h:Good f) (v:In f V) (w) : Integrable (den w V f) :=
  ((integrable_finset_sum _ fun i _=>(integrable_finset_sum _ fun k _=>(h.dd i k).sq.i).const_mul _).div_const _).add v
lemma Good.k {f} (h:Good f) (c:ℝ) : In f fun _=>c := h.sq.i.const_mul c
lemma iadd {f U V} (a:In f U) (b:In f V) : In f fun x=>U x+V x := by
  simp only [In,add_mul]; /-> ⊢ Integrable (fun x => U x * f x ^ 2 + V x * f x ^ 2) volume -/ exact Integrable.add a b
lemma isub {f U V} (a:In f U) (b:In f V) : In f fun x=>U x-V x := by
  simp only [In,sub_mul]; /-> ⊢ Integrable (fun x => U x * f x ^ 2 - V x * f x ^ 2) volume -/ exact Integrable.sub a b
lemma imul {f U} {c:ℝ} (a:c≠0→In f U) : In f fun x=>c*U x := by
  by_cases h:c=0
  --> h : c = 0
  · simp [In,h]
  --> h : ¬c = 0
  simp only [In,mul_assoc]; /-> ⊢ Integrable (fun x => c * (U x * f x ^ 2)) volume -/ exact Integrable.const_mul (a h) c
lemma isum {f} {U:I→X→ℝ} (a:∀i,In f (U i)) : In f fun x=>∑ i,U i x := by
  simp only [In,Finset.sum_mul]; /-> ⊢ Integrable (fun x => ∑ i, U i x * f x ^ 2) volume -/ exact integrable_finset_sum _ fun i _=>a i
lemma chg (M:X≃L[ℝ]X) (a:X) {g:X→ℝ} (h:Integrable g) :
    Integrable (fun x=>g (M x-a)) ∧ ((∫ x,g x)<0→(∫ x,g (M x-a))<0) := by
  have e := Measure.isAddLeftInvariant_eq_smul ((volume:Measure X).map M) volume
  --> e : Measure.map (⇑M) volume = (Measure.map (⇑M) volume).addHaarScalarFactor volume • volume
  have p := Measure.addHaarScalarFactor_pos_of_isAddHaarMeasure ((volume:Measure X).map M) volume
  --> p : 0 < (Measure.map (⇑M) volume).addHaarScalarFactor volume
  have m : MeasurableEmbedding M := M.toHomeomorph.measurableEmbedding
  constructor
  --> ⊢ Integrable (fun x => g (M x - a)) volume
  · apply (m.integrable_map_iff (g:=fun x=>g (x-a))).1
    --> ⊢ Integrable (fun x => g (x - a)) (Measure.map (⇑M) volume)
    rw [e]; /-> ⊢ Integrable (fun x => g (x - a)) ((Measure.map (⇑M) volume).addHaarScalarFactor volume • volume) -/ exact (h.comp_sub_right a).smul_measure_nnreal
  --> ⊢ ∫ (x : X), g x < 0 → ∫ (x : X), g (M x - a) < 0
  · intro n
    --> n : ∫ (x : X), g x < 0
    rw [←m.integral_map (fun x=>g (x-a)),e,integral_smul_nnreal_measure,integral_sub_right_eq_self]
    --> ⊢ (Measure.map (⇑M) volume).addHaarScalarFactor volume • ∫ (x : X), g x ∂volume < 0
    exact mul_neg_of_pos_of_neg (NNReal.coe_pos.2 p) n
lemma sing0 (i:I) {g:X→ℝ} (c:Continuous g) (h:HasCompactSupport g) : Integrable fun x=>‖x i‖⁻¹*g x := by
  have l : LocallyIntegrable (fun x:Space=>‖x‖⁻¹) := by
    refine locallyIntegrable_of_norm_le_rpow (C:=1) (α:=1) (by simp) ?_ ?_ ?_
    --> ⊢ 1 < ↑(Module.finrank ℝ Space)
    · simp
    --> ⊢ ∀ᵐ (x : Space), ‖‖x‖⁻¹‖ ≤ 1 * ‖x‖ ^ (-1)
    · simp [Real.rpow_neg_one]
    --> ⊢ AEStronglyMeasurable (fun x => ‖x‖⁻¹) volume
    · exact Measurable.aestronglyMeasurable (by fun_prop)
  obtain ⟨R,hR⟩ := h.isBounded.exists_norm_le
  --> R : ℝ;  hR : ∀ x ∈ tsupport g, ‖x‖ ≤ R
  have a (j:I) : Integrable ((Metric.closedBall (0:Space) R).indicator fun x=>if j=i then ‖x‖⁻¹ else 1) := by
    rw [integrable_indicator_iff measurableSet_closedBall]
    --> ⊢ IntegrableOn (fun x => if j = i then ‖x‖⁻¹ else 1) (Metric.closedBall 0 R) volume
    refine LocallyIntegrable.integrableOn_isCompact ?_ (isCompact_closedBall _ _)
    --> ⊢ LocallyIntegrable (fun x => if j = i then ‖x‖⁻¹ else 1) volume
    split_ifs
    --> h✝ : j = i  ⊢ LocallyIntegrable (fun x => ‖x‖⁻¹) volume
    exacts [l,locallyIntegrable_const _]
  have b := (Integrable.fintype_prod a).locallyIntegrable.integrable_smul_right_of_hasCompactSupport c h
  --> b : Integrable (fun x => (∏ i_1, (Metric.closedBall 0 R).indicator (fun x => if i_1 = i then ‖x‖⁻¹ else 1) (x i_1)) • g x) (Measure.pi fun i => volume)
  refine b.congr (.of_forall fun x=>?_)
  --> x : I → Space
  --> ⊢ (fun x => (∏ i_1, (Metric.closedBall 0 R).indicator (fun x => if i_1 = i then ‖x‖⁻¹ else 1) (x i_1)) • g x) x = (fun x => ‖x i‖⁻¹ * g x) x
  by_cases z:g x=0
  --> z : g x = 0
  · simp [z]
  --> z : ¬g x = 0
  have (j:I) : ‖x j‖≤R := (norm_le_pi_norm x j).trans (hR x (subset_tsupport _ z))
  simp [Set.indicator,this]
lemma sing {f} (h:Good f) (M:X≃L[ℝ]X) (a:X) (i) : In f fun x=>‖(M x-a) i‖⁻¹ := by
  let H := (Homeomorph.addRight a).trans M.symm.toHomeomorph
  simpa [H,In] using (chg M a (sing0 i (h.sq.s.continuous.comp H.continuous) (h.sq.c.comp_homeomorph H))).1
lemma sing1 {f} (h:Good f) (i) (a:Space) : In f fun x=>‖x i-a‖⁻¹ := sing h (.refl _ _) (fun _=>a) i
lemma sing2 {f} (h:Good f) (i j) : In f fun x=>‖x i-x j‖⁻¹ := by
  by_cases e:j=i
  --> e : j = i
  · simp [In,e]
  --> e : ¬j = i
  let N:X→L[ℝ]X := (ContinuousLinearMap.single ℝ (fun _:I=>Space) i).comp (.proj j)
  have z (x) : N (N x)=0 := by simp [N,e]
  have := sing h (.equivOfInverse (1-N) (1+N) (fun x=>by simp [z]) (fun x=>by simp [z])) 0 i
  --> this : In f fun x => ‖((ContinuousLinearEquiv.equivOfInverse (1 - N) (1 + N) ⋯ ⋯) x - 0) i‖⁻¹
  simpa [N] using this
def Up (f:X→ℝ) (i:I) := ∀x,f x≠0→0<x i 2
lemma wall {f V i} (h:Good f) (u:Up f i) (m:Measurable V) (b:∀x,f x≠0→x i 2≤V x) : In f fun x=>(V x)⁻¹ := by
  obtain ⟨C,l⟩ := ContDiff.lipschitzWith_of_hasCompactSupport h.c h.s (by simp)
  --> C : NNReal;  l : LipschitzWith C f
  refine (h.i.norm.const_mul C).mono' (m.inv.mul h.sq.s.continuous.measurable).aestronglyMeasurable (.of_forall fun x=>?_)
  --> x : X  ⊢ ‖(fun x => (V x)⁻¹) x * f x ^ 2‖ ≤ ↑C * ‖f x‖
  by_cases z:f x=0
  --> z : f x = 0
  · simp [z]
  --> z : ¬f x = 0
  have p := u x z
  --> p : 0 < (x i).ofLp 2
  have q := p.trans_le (b x z)
  --> q : 0 < V x
  have o : f (x-x i 2•ee i 2)=0 := by
    by_contra n; /-> n : ¬f (x - (x i).ofLp 2 • ee i 2) = 0  ⊢ False -/ simpa [ee] using u _ n
  have t := l.dist_le_mul x (x-x i 2•ee i 2)
  --> t : dist (f x) (f (x - (x i).ofLp 2 • ee i 2)) ≤ ↑C * dist x (x - (x i).ofLp 2 • ee i 2)
  rw [o] at t
  --> t : dist (f x) 0 ≤ ↑C * dist x (x - (x i).ofLp 2 • ee i 2)
  simp [dist_eq_norm,norm_smul,ee,Pi.norm_single,abs_of_pos p] at t
  --> t : |f x| ≤ ↑C * (x i).ofLp 2
  have t := t.trans (mul_le_mul_of_nonneg_left (b x z) C.coe_nonneg)
  --> t : |f x| ≤ ↑C * V x
  simp only [norm_mul,norm_inv,norm_pow,Real.norm_eq_abs,abs_of_pos q]
  --> ⊢ (V x)⁻¹ * |f x| ^ 2 ≤ ↑C * |f x|
  rw [inv_mul_le_iff₀ q]; /-> ⊢ |f x| ^ 2 ≤ V x * (↑C * |f x|) -/ nlinarith [abs_nonneg (f x)]
lemma wall0 {f i} (h:Good f) (u:Up f i) : In f fun x=>(x i 2)⁻¹ := wall h u (by fun_prop) fun _ _=>le_rfl
def Z (i:I) : X→L[ℝ]ℝ := (EuclideanSpace.proj (2:Fin 3) : Space→L[ℝ]ℝ).comp (.proj i)
@[simp] lemma Za (i x) : Z i x=x i 2 := rfl
lemma hardy0 {f i} (h:Good f) (u:Up f i) (e:ℝ) (p:0<e) :
    (∫ x,(x i 2+e)⁻¹*f x^2)≤∫ x,(2*D f i 2 x^2+1/8*f x^2) := by
  let g (x:X) := (x i 2+e)⁻¹-1/4
  let F := fun x=>f x^2
  have s : tsupport F⊆{x|0≤x i 2} := closure_minimal (fun x n=>(u x (by simpa [F] using n)).le) (isClosed_le continuous_const (Z i).continuous)
  have n (x) (m:x∈tsupport F) : x i 2+e≠0 := (add_pos_of_nonneg_of_pos (s m) p).ne'
  have d (x) (m:x∈tsupport F) : HasFDerivAt g ((-((x i 2+e)^2)⁻¹)•Z i) x :=
    ((hasDerivAt_inv (n x m)).comp_hasFDerivAt x ((Z i).hasFDerivAt.add_const e)).sub_const _
  have c (x) (m:x∈tsupport F) : ContinuousAt g x := (d x m).continuousAt
  have cg : ContinuousOn g (tsupport F) := fun x m=>(c x m).continuousWithinAt
  have J (a b:X→ℝ) (ca:ContinuousOn a (tsupport F)) (cb:Continuous b) (z:∀x,x∉tsupport F→b x=0) : Integrable fun x=>a x*b x :=
    ((ca.mul cb.continuousOn).integrableOn_compact h.sq.c).integrable_of_forall_notMem_eq_zero fun x m=>by simp [z x m]
  have z (x) (m:x∉tsupport F) := image_eq_zero_of_notMem_tsupport m
  --> z : ∀ x ∉ tsupport F, F x = 0
  have E (x) : fderiv ℝ g x (ee i 2)*F x= -(g x+1/4)^2*F x := by
    by_cases m:x∈tsupport F
    --> m : x ∈ tsupport F
    · rw [(d x m).fderiv]; /-> ⊢ (-(((x i).ofLp 2 + e) ^ 2)⁻¹ • Z i) (ee i 2) * F x = -(g x + 1 / 4) ^ 2 * F x -/ simp [g,ee]
    --> m : x ∉ tsupport F
    · simp [z x m]
  have a := J (fun x=>-(g x+1/4)^2) F (by exact ((cg.add continuousOn_const).pow 2).neg) h.sq.s.continuous z
  --> a : Integrable (fun x => -(g x + 1 / 4) ^ 2 * F x) volume
  have b := J g (D F i 2) cg (h.sq.dd i 2).s.continuous fun x m=>by simp [D,fderiv_of_notMem_tsupport ℝ m]
  --> b : Integrable (fun x => g x * D F i 2 x) volume
  have t : ∫ x,g x*D F i 2 x = -∫ x,fderiv ℝ g x (ee i 2)*F x := integral_mul_fderiv_eq_neg_fderiv_mul_of_integrable (by simpa only [E] using a) b (J g F cg h.sq.s.continuous z) (fun x m=>(d x m).differentiableAt) (fun x _=>h.sq.d x)
  have w : Integrable fun x:X=>(x i 2+e)⁻¹*f x^2 := wall h u (by fun_prop) fun _ _=>by linarith
  have r := integral_mono (w.add ((a.add b).const_mul 2)) (((h.dd i 2).sq.i.const_mul 2).add (h.sq.i.const_mul (1/8))) (fun x=>by
    --> x : X
    --> ⊢ ((fun x => ((x i).ofLp 2 + e)⁻¹ * f x ^ 2) + fun x => 2 * ((fun x => -(g x + 1 / 4) ^ 2 * F x) + fun x => g x * D F i 2 x) x) x ≤ ((fun x => 2 * D f i 2 x ^ 2) + fun x => 1 / 8 * f x ^ 2) x
    have : D F i 2 x=2*f x*D f i 2 x := by simp [D,F,((h.d x).hasFDerivAt.pow 2).fderiv]
    have q := sq_nonneg (D f i 2 x-g x*f x)
    --> q : 0 ≤ (D f i 2 x - g x * f x) ^ 2
    simp only [Pi.add_apply,this]; simp only [g,F] at q ⊢; /-> q : 0 ≤ (D f i 2 x - (((x i).ofLp 2 + e)⁻¹ - 1 / 4) * f x) ^ 2  ⊢ ((x i).ofLp 2 + e)⁻¹ * f x ^ 2 + 2 * (-(((x i).ofLp 2 + e)⁻¹ - 1 / 4 + 1 / 4) ^ 2 * f x ^ 2 + (((x i).ofLp 2 + e)⁻¹ - 1 / 4) * (2 * f x * D f i 2 x)) ≤ 2 * D f i 2 x ^ 2 + 1 / 8 * f x ^ 2 -/ nlinarith only [q])
  --> r : ∫ (x : X), ((fun x => ((x i).ofLp 2 + e)⁻¹ * f x ^ 2) + fun x => 2 * ((fun x => -(g x + 1 / 4) ^ 2 * F x) + fun x => g x * D F i 2 x) x) x ≤ ∫ (x : X), ((fun x => 2 * D f i 2 x ^ 2) + fun x => 1 / 8 * f x ^ 2) x
  rw [integral_add' w ((a.add b).const_mul 2),integral_const_mul,integral_add' a b,t] at r
  --> r : (∫ (a : X), ((a i).ofLp 2 + e)⁻¹ * f a ^ 2) + 2 * ((∫ (a : X), -(g a + 1 / 4) ^ 2 * F a) + -∫ (x : X), (fderiv ℝ g x) (ee i 2) * F x) ≤ …
  simpa only [E,add_neg_cancel,mul_zero,add_zero,Pi.add_apply] using r
lemma hardy {f i} (h:Good f) (u:Up f i) : 0≤∫ x,(D f i 2 x^2/2+(1/32-1/4*(x i 2)⁻¹)*f x^2) := by
  have w : Integrable (fun x:X=>(x i 2)⁻¹*f x^2) := wall0 h u
  have t : Filter.Tendsto (fun e:ℝ=>∫ x:X,(x i 2+e)⁻¹*f x^2) (nhdsWithin 0 (Set.Ioi 0)) (nhds (∫ x:X,(x i 2)⁻¹*f x^2)) := by
    have m := h.s.continuous.measurable
    --> m : Measurable f
    refine tendsto_integral_filter_of_dominated_convergence _ (.of_forall fun e=>Measurable.aestronglyMeasurable (by fun_prop)) (eventually_nhdsWithin_of_forall fun e (p:0<e)=>.of_forall fun x=>?_) w (.of_forall fun x=>?_)
    --> e : ℝ;  p : 0 < e;  x : X  ⊢ ‖((x i).ofLp 2 + e)⁻¹ * f x ^ 2‖ ≤ ((x i).ofLp 2)⁻¹ * f x ^ 2
    all_goals by_cases z:f x=0
    --> z : f x = 0
    · simp [z]
    --> z : ¬f x = 0
    · have := u x z
      --> this : 0 < (x i).ofLp 2
      rw [Real.norm_of_nonneg (by positivity)]; gcongr; /-> ⊢ (x i).ofLp 2 ≤ (x i).ofLp 2 + e -/ linarith
    --> z : f x = 0
    --> ⊢ Filter.Tendsto (fun n => ((x i).ofLp 2 + n)⁻¹ * f x ^ 2) (nhdsWithin 0 (Set.Ioi 0)) (nhds (((x i).ofLp 2)⁻¹ * f x ^ 2))
    · simp [z]
    --> z : ¬f x = 0
    --> ⊢ Filter.Tendsto (fun n => ((x i).ofLp 2 + n)⁻¹ * f x ^ 2) (nhdsWithin 0 (Set.Ioi 0)) (nhds (((x i).ofLp 2)⁻¹ * f x ^ 2))
    · refine (Filter.Tendsto.inv₀ ?_ (u x z).ne').mul_const _
      --> ⊢ Filter.Tendsto (HAdd.hAdd ((x i).ofLp 2)) (nhdsWithin 0 (Set.Ioi 0)) (nhds ((x i).ofLp 2))
      exact (Continuous.tendsto' (by fun_prop) 0 _ (by simp)).mono_left nhdsWithin_le_nhds
  have l := sub_nonneg.2 (le_of_tendsto t (eventually_nhdsWithin_of_forall (hardy0 h u)))
  --> l : 0 ≤ (∫ (x : X), 2 * D f i 2 x ^ 2 + 1 / 8 * f x ^ 2) - ∫ (x : X), ((x i).ofLp 2)⁻¹ * f x ^ 2
  rw [←integral_sub (by exact ((h.dd i 2).sq.i.const_mul 2).add (h.sq.i.const_mul _)) w] at l
  --> l : 0 ≤ ∫ (a : X), 2 * D f i 2 a ^ 2 + 1 / 8 * f a ^ 2 - ((a i).ofLp 2)⁻¹ * f a ^ 2
  have l := div_nonneg l (show (0:ℝ)≤4 by norm_num)
  --> l : 0 ≤ (∫ (a : X), 2 * D f i 2 a ^ 2 + 1 / 8 * f a ^ 2 - ((a i).ofLp 2)⁻¹ * f a ^ 2) / 4
  rw [←integral_div] at l
  --> l : 0 ≤ ∫ (a : X), (2 * D f i 2 a ^ 2 + 1 / 8 * f a ^ 2 - ((a i).ofLp 2)⁻¹ * f a ^ 2) / 4
  exact l.trans_eq (by congr 1; ext x; /-> x : X  ⊢ (2 * D f i 2 x ^ 2 + 1 / 8 * f x ^ 2 - ((x i).ofLp 2)⁻¹ * f x ^ 2) / 4 = … -/ ring)
def SP (σ:Equiv.Perm I) := ∀i,(σ i).val<7↔i.val<7
def sg (σ:Equiv.Perm I) : ℝ := ((Equiv.Perm.sign σ:ℤ):ℝ)
lemma sgm (a b) : sg (a*b)=sg a*sg b := by simp [sg]
lemma sg2 (a) : sg a^2=1 := by rcases Int.units_eq_one_or (Equiv.Perm.sign a) with h|h <;> simp [sg,h]
lemma sgs {i j} (h:i≠j) : sg (Equiv.swap i j)= -1 := by simp [sg,h]
lemma sps {i j:I} (h:i.val<7↔j.val<7) (σ) : SP (Equiv.swap i j*σ)↔SP σ := by
  refine forall_congr' fun k=>?_
  --> k : I  ⊢ (↑((Equiv.swap i j * σ) k) < 7 ↔ ↑k < 7) ↔ (↑(σ k) < 7 ↔ ↑k < 7)
  simp only [Equiv.Perm.mul_apply,Equiv.swap_apply_def]; /-> ⊢ (↑(if σ k = i then j else if σ k = j then i else σ k) < 7 ↔ ↑k < 7) ↔ (↑(σ k) < 7 ↔ ↑k < 7) -/ grind
lemma pauli {f:X→ℝ} (h:Pauli 7 f) (σ) (s:SP σ) (x:X) : f (x∘σ)=sg σ*f x := by
  induction' n:σ.support.card using Nat.strong_induction_on with k ih generalizing σ x
  --> k : ℕ
  --> ih : ∀ m < k, ∀ (σ : Equiv.Perm I), SP σ → ∀ (x : X), σ.support.card = m → f (x ∘ ⇑σ) = sg σ * f x
  --> n : σ.support.card = k
  by_cases e:σ=1
  --> e : σ = 1
  · simp [e,sg]
  --> e : ¬σ = 1
  obtain ⟨i,hi⟩ : ∃i,σ i≠i := by by_contra! c; /-> c : ∀ (i : I), σ i = i  ⊢ False -/ exact e (Equiv.ext c)
  have t := ih _ (n ▸ Equiv.Perm.card_support_swap_mul hi) _ ((sps (s i).symm σ).2 s) (x∘Equiv.swap i (σ i)) rfl
  --> t : f ((x ∘ ⇑(Equiv.swap i (σ i))) ∘ ⇑(Equiv.swap i (σ i) * σ)) = sg (Equiv.swap i (σ i) * σ) * f (x ∘ ⇑(Equiv.swap i (σ i)))
  rw [h _ _ hi.symm (s i).symm,sgm,sgs hi.symm] at t
  --> t : f ((x ∘ ⇑(Equiv.swap i (σ i))) ∘ ⇑(Equiv.swap i (σ i) * σ)) = -1 * sg σ * -f x
  simpa [Function.comp_def] using t
def Anti (s:I→Bool) (f:X→ℝ) := ∀σ,SP σ→(∀i,s i=false→σ i=i)→∀x:X,f (x∘σ)=sg σ*f x
def Posi (κ:ℝ) (V:X→ℝ) := ∀f,Good f→Pauli 7 f→(κ≠0→∀i,Up f i)→0≤∫ x,den 1 V f x
lemma anti {κ V f s} (P:Posi κ V) (h:Good f) (a:Anti s f) (u:κ≠0→∀i,Up f i) (v:In f V)
    (sy:∀(σ:Equiv.Perm I) (x:X),V (x∘σ)=V x)
    (sep:∀x∈tsupport f,∀y∈tsupport f,∀i j,s j=false→x i=y j→i=j) : 0≤∫ x,den 1 V f x := by
  classical
  obtain ⟨G,hG⟩ : ∃G:Finset (Equiv.Perm I),∀σ,σ∈G↔SP σ := (Set.toFinite {σ|SP σ}).exists_finset
  let M (σ:Equiv.Perm I) : X≃L[ℝ]X := (LinearEquiv.funCongrLeft ℝ Space σ).toContinuousLinearEquiv
  let F (σ:Equiv.Perm I) (x:X) := sg σ*f (x∘σ)
  have g (σ) : Good (F σ) := ⟨contDiff_const.mul (h.s.comp (M σ).contDiff),(h.c.comp_homeomorph (M σ).toHomeomorph).mul_left⟩
  have d (σ i k x) : D (F σ) i k x=sg σ*D f (σ.symm i) k (x∘σ) := by
    have t : HasFDerivAt (F σ) _ x := ((h.d _).hasFDerivAt.comp x (M σ).hasFDerivAt).const_mul (sg σ)
    --> t : HasFDerivAt (F σ) (sg σ • fderiv ℝ f ((M σ) x) ∘SL ↑(M σ)) x
    rw [D,t.fderiv]
    --> ⊢ (sg σ • fderiv ℝ f ((M σ) x) ∘SL ↑(M σ)) (ee i k) = sg σ * D f ((Equiv.symm σ) i) k (x ∘ ⇑σ)
    change sg σ*fderiv ℝ f (x∘σ) (ee i k∘σ)=_
    --> ⊢ sg σ * (fderiv ℝ f (x ∘ ⇑σ)) (ee i k ∘ ⇑σ) = sg σ * D f ((Equiv.symm σ) i) k (x ∘ ⇑σ)
    unfold D; congr 2; funext j; /-> j : I  ⊢ (ee i k ∘ ⇑σ) j = ee ((Equiv.symm σ) i) k j -/ simp [ee,Pi.single_apply,Equiv.eq_symm_apply]
  have eq (σ τ) (b:SP σ) (c:SP τ) (x:X) (m:x∘σ∈tsupport f) (n:x∘τ∈tsupport f) : F σ=F τ := by
    obtain ⟨ρ,rfl⟩ : ∃ρ,τ=σ*ρ := ⟨σ⁻¹*τ,by simp⟩
    --> ⊢ F σ = F (σ * ρ)
    funext y
    --> y : X  ⊢ F σ y = F (σ * ρ) y
    have t := a ρ (fun i=>(b _).symm.trans (c i)) (fun i z=>sep _ m _ n _ _ z rfl) (y∘σ)
    --> t : f ((y ∘ ⇑σ) ∘ ⇑ρ) = sg ρ * f (y ∘ ⇑σ)
    change sg σ*f (y∘σ)=sg (σ*ρ)*f ((y∘σ)∘ρ)
    rw [t,sgm]; /-> ⊢ sg σ * f (y ∘ ⇑σ) = sg σ * sg ρ * (sg ρ * f (y ∘ ⇑σ)) -/ linear_combination -(sg σ*f (y∘σ))*sg2 ρ
  let n (σ) : ℝ := ∑ τ∈G,if F σ=F τ then 1 else 0
  have S (x:X) (L:(X→ℝ)→ℝ) (z:∀σ:Equiv.Perm I,x∘σ∉tsupport f→L (F σ)=0) : (∑ σ∈G,L (F σ))^2=∑ σ∈G,n σ*L (F σ)^2 := by
    rw [sq,Finset.sum_mul_sum]; simp only [n,Finset.sum_mul]
    --> ⊢ ∑ i ∈ G, ∑ j ∈ G, L (F i) * L (F j) = ∑ x ∈ G, ∑ i ∈ G, (if F x = F i then 1 else 0) * L (F x) ^ 2
    refine Finset.sum_congr rfl fun σ b=>Finset.sum_congr rfl fun τ c=>?_
    --> σ : Equiv.Perm I;  b : σ ∈ G;  τ : Equiv.Perm I;  c : τ ∈ G
    --> ⊢ L (F σ) * L (F τ) = (if F σ = F τ then 1 else 0) * L (F σ) ^ 2
    split_ifs with e
    --> e : F σ = F τ  ⊢ L (F σ) * L (F τ) = 1 * L (F σ) ^ 2
    · rw [e]; /-> ⊢ L (F τ) * L (F τ) = 1 * L (F τ) ^ 2 -/ ring
    --> e : ¬F σ = F τ  ⊢ L (F σ) * L (F τ) = 0 * L (F σ) ^ 2
    by_cases m:x∘σ∈tsupport f
    --> m : x ∘ ⇑σ ∈ tsupport f
    · simp [z τ fun k=>e (eq σ τ ((hG _).1 b) ((hG _).1 c) x m k)]
    --> m : x ∘ ⇑σ ∉ tsupport f
    · simp [z σ m]
  let T (x) := ∑ σ∈G,F σ x
  have E (x) : den 1 V T x=∑ σ∈G,n σ*den 1 V f (x∘σ) := by
    have A := S x (fun f=>f x) fun σ m=>by simp [F,image_eq_zero_of_notMem_tsupport m]
    --> A : (∑ σ ∈ G, F σ x) ^ 2 = ∑ σ ∈ G, n σ * F σ x ^ 2
    have B (i k) : D T i k x^2=∑ σ∈G,n σ*D (F σ) i k x^2 := by
      rw [←S x (fun f=>D f i k x) fun σ m=>by rw [d]; /-> σ : Equiv.Perm I;  m : x ∘ ⇑σ ∉ tsupport f  ⊢ sg σ * D f ((Equiv.symm σ) i) k (x ∘ ⇑σ) = 0 -/ simp [D,fderiv_of_notMem_tsupport ℝ m]]
      --> ⊢ D T i k x ^ 2 = (∑ σ ∈ G, D (F σ) i k x) ^ 2
      simp [D,T,fderiv_fun_sum fun σ _=>(g σ).d x]
    simp only [den,B,Pi.one_apply,one_mul]
    --> ⊢ (∑ x_1, ∑ x_2, ∑ σ ∈ G, n σ * D (F σ) x_1 x_2 x ^ 2) / 2 + V x * T x ^ 2 = ∑ x_1 ∈ G, n x_1 * ((∑ x_2, ∑ k, D f x_2 k (x ∘ ⇑x_1) ^ 2) / 2 + V (x ∘ ⇑x_1) * f (x ∘ ⇑x_1) ^ 2)
    simp only [T,A,Finset.sum_comm (t:=G)]
    --> ⊢ (∑ y ∈ G, ∑ x_1, ∑ x_2, n y * D (F y) x_1 x_2 x ^ 2) / 2 + V x * ∑ σ ∈ G, n σ * F σ x ^ 2 = …
    rw [Finset.sum_div,Finset.mul_sum,←Finset.sum_add_distrib]
    --> ⊢ ∑ x_1 ∈ G, ((∑ x_2, ∑ x_3, n x_1 * D (F x_1) x_2 x_3 x ^ 2) / 2 + V x * (n x_1 * F x_1 x ^ 2)) = …
    refine Finset.sum_congr rfl fun σ _=>?_
    --> σ : Equiv.Perm I;  x✝ : σ ∈ G
    --> ⊢ (∑ x_1, ∑ x_2, n σ * D (F σ) x_1 x_2 x ^ 2) / 2 + V x * (n σ * F σ x ^ 2) = n σ * ((∑ x_1, ∑ k, D f x_1 k (x ∘ ⇑σ) ^ 2) / 2 + V (x ∘ ⇑σ) * f (x ∘ ⇑σ) ^ 2)
    simp only [d]; simp only [F,mul_pow,sg2,one_mul,←Finset.mul_sum,sy]
    --> ⊢ (n σ * ∑ i, ∑ i_1, D f ((Equiv.symm σ) i) i_1 (x ∘ ⇑σ) ^ 2) / 2 + V x * (n σ * f (x ∘ ⇑σ) ^ 2) = n σ * (… + V x * f (x ∘ ⇑σ) ^ 2)
    rw [Equiv.sum_comp σ.symm fun i=>∑ k,D f i k (x∘σ)^2]; /-> ⊢ (n σ * ∑ i, ∑ k, D f i k (x ∘ ⇑σ) ^ 2) / 2 + V x * (n σ * f (x ∘ ⇑σ) ^ 2) = … -/ ring
  have t := P T ⟨ContDiff.sum fun σ _=>(g σ).s,by
    --> ⊢ HasCompactSupport T
    have := Finset.sum_induction (s:=G) F HasCompactSupport (fun _ _=>HasCompactSupport.add) HasCompactSupport.zero fun σ _=>(g σ).c
    --> this : HasCompactSupport (∑ x ∈ G, F x)
    rwa [Finset.sum_fn] at this⟩ (fun i j e b x=>by
    --> i j : Fin 13;  e : i ≠ j;  b : ↑i < 7 ↔ ↑j < 7;  x : Fin 13 → Space
    --> ⊢ T (x ∘ ⇑(Equiv.swap i j)) = -T x
    simp only [T,←Finset.sum_neg_distrib]
    --> ⊢ ∑ σ ∈ G, F σ (x ∘ ⇑(Equiv.swap i j)) = ∑ x_1 ∈ G, -F x_1 x
    refine Finset.sum_equiv (Equiv.mulLeft (Equiv.swap i j)) (by simp [hG,sps b]) fun σ _=>?_
    --> σ : Equiv.Perm I;  x✝ : σ ∈ G
    --> ⊢ F σ (x ∘ ⇑(Equiv.swap i j)) = -F ((Equiv.mulLeft (Equiv.swap i j)) σ) x
    simp [F,sgm,sgs e,Function.comp_def]) (fun k i x z=>by
    --> k : κ ≠ 0;  i : I;  x : X;  z : T x ≠ 0  ⊢ 0 < (x i).ofLp 2
    obtain ⟨σ,_,b⟩ := Finset.exists_ne_zero_of_sum_ne_zero z
    --> σ : Equiv.Perm I;  left✝ : σ ∈ G;  b : F σ x ≠ 0
    simpa using u k (σ.symm i) _ (right_ne_zero_of_mul b))
  --> t : 0 ≤ ∫ (x : X), den 1 V T x
  have J (σ:Equiv.Perm I) : ∫ x:X,den 1 V f (x∘σ)=∫ x,den 1 V f x :=
    (volume_measurePreserving_piCongrLeft (fun _:I=>Space) σ).symm.integral_comp' (den 1 V f)
  simp only [E] at t
  --> t : 0 ≤ ∫ (x : X), ∑ σ ∈ G, n σ * den 1 V f (x ∘ ⇑σ)
  rw [integral_finset_sum _ fun σ _=>Integrable.const_mul (by have := (chg (M σ) 0 (h.den v 1)).1; simp only [sub_zero] at this; exact this) _] at t
  --> t : 0 ≤ ∑ i ∈ G, ∫ (a : X), n i * den 1 V f (a ∘ ⇑i)
  simp only [integral_const_mul,J,←Finset.sum_mul] at t
  --> t : 0 ≤ (∑ i ∈ G, n i) * ∫ (x : X), den 1 V f x
  exact nonneg_of_mul_nonneg_right t (Finset.sum_pos (fun σ m=>Finset.sum_pos' (fun _ _=>by positivity) ⟨σ,m,by simp⟩) ⟨1,(hG _).2 fun _=>Iff.rfl⟩)
lemma aei : ∀ᵐ x:X,∀i j,i≠j→x i≠x j := by
  simp only [ae_all_iff]; intro i j e
  --> i j : I;  e : i ≠ j  ⊢ ∀ᵐ (a : X), a i ≠ a j
  have := Measure.addHaar_submodule (volume:Measure X) (LinearMap.ker (Z i-Z j).toLinearMap) (fun h=>by
    --> h : (↑(Z i - Z j)).ker = ⊤  ⊢ False
    have := Submodule.eq_top_iff'.1 h (ee j 2)
    --> this : ee j 2 ∈ (↑(Z i - Z j)).ker
    simp [ee,e] at this)
  --> this : volume ↑(↑(Z i - Z j)).ker = 0
  rw [ae_iff]; refine measure_mono_null (fun x m=>?_) this
  --> x : X;  m : x ∈ {a | ¬a i ≠ a j}  ⊢ x ∈ ↑(↑(Z i - Z j)).ker
  have : x i=x j := not_not.1 m
  simp [this]
def mir (x:Space) : Space := !₂[x 0,x 1,-x 2]
lemma nm (x:Space) : ‖x‖=√(x 0^2+x 1^2+x 2^2) := by simp [EuclideanSpace.norm_eq,Fin.sum_univ_three]
def K (x y:Space) := ‖x-y‖⁻¹
def J (x y:Space) := ‖x-mir y‖⁻¹
lemma K0 (x y) : 0≤K x y := by unfold K; /-> ⊢ 0 ≤ ‖x - y‖⁻¹ -/ positivity
lemma J0 (x y) : 0≤J x y := K0 _ _
lemma Ks (x y) : K x y=K y x := by simp [K,norm_sub_rev]
lemma Js (x y) : J x y=J y x := by unfold J; rw [nm,nm]; congr 2; simp [mir]; /-> ⊢ (x.ofLp 0 - y.ofLp 0) ^ 2 + (x.ofLp 1 - y.ofLp 1) ^ 2 + (x.ofLp 2 + y.ofLp 2) ^ 2 = (y.ofLp 0 - x.ofLp 0) ^ 2 + (y.ofLp 1 - x.ofLp 1) ^ 2 + (y.ofLp 2 + x.ofLp 2) ^ 2 -/ ring
lemma Kz (x y:Space) : |x 2-y 2|≤‖x-y‖ := PiLp.norm_apply_le (x-y) 2
lemma Jz (x y:Space) : x 2+y 2≤‖x-mir y‖ := by simpa [mir] using (le_abs_self _).trans (Kz x (mir y))
def Nu (g:Space→ℝ) := 4*g !₂[1.533,0,15]+8*g !₂[-1.27,0,15]+g !₂[4.026,0,15]
def Cn := Nu (fun a=>Nu (J a))/2
def VV (κ E:ℝ) (p:I→ℝ) (m:I→I→ℝ) (x:X) := (nuclearRepulsion nuclei-κ*Cn-E)+∑ i,p i*(κ*Nu (J (x i))-Nu (K (x i)))+1/2*∑ i,∑ j,m i j*(K (x i) (x j)-κ*J (x i) (x j))
def V (κ E:ℝ) (p:I→ℝ) := VV κ E p fun i j=>p i*p j
lemma iV {f} (h:Good f) (κ E p) (u:κ≠0→∀i,p i≠0→Up f i) : In f (V κ E p) := by
  have N (g:X→Space→ℝ) (a:∀y:Space,y 2=15→In f fun x=>g x y) : In f fun x=>Nu (g x) :=
    iadd (iadd (imul fun _=>a _ rfl) (imul fun _=>a _ rfl)) (a _ rfl)
  refine iadd (iadd (h.k _) (isum fun i=>imul fun a=>isub (imul fun k=>N _ fun y e=>?_) (N _ fun y _=>sing1 h i y))) (imul fun _=>isum fun i=>isum fun j=>imul fun a=>isub (sing2 h i j) (imul fun k=>?_))
  --> i : I;  a : p i ≠ 0;  k : κ ≠ 0;  y : Space;  e : y.ofLp 2 = 15  ⊢ In f fun x => J (x i) y
  · exact wall h (u k i a) (by fun_prop) fun x _=>by linarith [Jz (x i) y]
  --> x✝ : 1 / 2 ≠ 0;  i j : I;  a : (fun i j => p i * p j) i j ≠ 0;  k : κ ≠ 0
  --> ⊢ In f fun x => J (x i) (x j)
  · exact wall h (u k i (left_ne_zero_of_mul a)) (Continuous.measurable (by unfold mir; fun_prop)) fun x z=>by linarith [Jz (x i) (x j),u k j (right_ne_zero_of_mul a) x z]
def w (s:I→Bool) (i:I) : ℝ := if s i then 1 else 0
lemma far {κ:ℝ} (hk:κ=0∨κ=1) (E s) (x:X) (L:ℝ) (l:0<L)
    (h:∀j,s j=false→L+15≤x j 2 ∧ ∀i,i≠j→L≤|x i 2-x j 2|) : V κ E 1 x≤V κ E (w s) x+300*L⁻¹ := by
  have l' := inv_pos.2 l
  --> l' : 0 < L⁻¹
  have k (a b:Space) (t:L≤|a 2-b 2|) : K a b≤L⁻¹ := inv_anti₀ l (t.trans (Kz _ _))
  have A (i) : κ*Nu (J (x i))-Nu (K (x i))≤w s i*(κ*Nu (J (x i))-Nu (K (x i)))+13*L⁻¹ := by
    cases e:s i
    --> e : s i = false
    · have t (a:ℝ) : κ*J (x i) !₂[a,0,15]-K (x i) !₂[a,0,15]≤L⁻¹ := by
        have z : x i 2+15≤_ := Jz (x i) !₂[a,0,15]
        --> z : (x i).ofLp 2 + 15 ≤ ‖x i - mir !₂[a, 0, 15]‖
        have : J (x i) !₂[a,0,15]≤L⁻¹ := inv_anti₀ l (by linarith [(h i e).1])
        rcases hk with rfl|rfl <;> linarith [K0 (x i) !₂[a,0,15]]
      rw [show w s i=0 by simp [w,e]]; unfold Nu; /-> ⊢ κ * (4 * J (x i) !₂[1.533, 0, 15] + 8 * J (x i) !₂[-1.27, 0, 15] + J (x i) !₂[4.026, 0, 15]) - (4 * K (x i) !₂[1.533, 0, 15] + 8 * K (x i) !₂[-1.27, 0, 15] + K (x i) !₂[4.026, 0, 15]) ≤ 0 * (κ * (4 * J (x i) !₂[1.533, 0, 15] + 8 * J (x i) !₂[-1.27, 0, 15] + J (x i) !₂[4.026, 0, 15]) - (4 * K (x i) !₂[1.533, 0, 15] + 8 * K (x i) !₂[-1.27, 0, 15] + K (x i) !₂[4.026, 0, 15])) + 13 * L⁻¹ -/ linarith [t 1.533,t (-1.27),t 4.026]
    --> e : s i = true
    · simp [w,e,l.le]
  have B (i j) : K (x i) (x j)-κ*J (x i) (x j)≤w s i*w s j*(K (x i) (x j)-κ*J (x i) (x j))+L⁻¹ := by
    have t (i j) (e:s j=false) : K (x i) (x j)≤L⁻¹ := by
      by_cases z:i=j
      --> z : i = j
      · simp [z,K,l.le]
      --> z : ¬i = j
      exact k _ _ ((h j e).2 i z)
    have : 0≤κ*J (x i) (x j) := by rcases hk with rfl|rfl <;> simp [J0]
    have a:=t i j; have b:=t j i; rw [Ks] at b
    --> a : s j = false → K (x i) (x j) ≤ L⁻¹;  b : s i = false → K (x i) (x j) ≤ L⁻¹
    cases e:s i <;> cases f:s j <;> simp [w,e,f] at a b ⊢ <;> linarith
  have a := Finset.sum_le_sum (s:=.univ) fun i _=>A i
  --> a : ∑ i, (κ * Nu (J (x i)) - Nu (K (x i))) ≤ ∑ i, (w s i * (κ * Nu (J (x i)) - Nu (K (x i))) + 13 * L⁻¹)
  have b := Finset.sum_le_sum (s:=.univ) fun i _=>Finset.sum_le_sum (s:=.univ) fun j _=>B i j
  --> b : ∑ i, ∑ i_1, (K (x i) (x i_1) - κ * J (x i) (x i_1)) ≤ ∑ i, ∑ i_1, (w s i * w s i_1 * (K (x i) (x i_1) - κ * J (x i) (x i_1)) + L⁻¹)
  simp only [Finset.sum_add_distrib,Finset.sum_const,Finset.card_univ,Fintype.card_fin,nsmul_eq_mul,Nat.cast_ofNat] at a b
  --> a : … ≤ ∑ x_1, w s x_1 * (κ * Nu (J (x x_1)) - Nu (K (x x_1))) + 13 * (13 * L⁻¹)
  --> b : … ≤ ∑ x_1, ∑ x_2, w s x_1 * w s x_2 * (K (x x_1) (x x_2) - κ * J (x x_1) (x x_2)) + 13 * (13 * L⁻¹)
  simp only [V,VV,Pi.one_apply,one_mul]; /-> ⊢ nuclearRepulsion nuclei - κ * Cn - E + ∑ x_1, (κ * Nu (J (x x_1)) - Nu (K (x x_1))) + 1 / 2 * ∑ x_1, ∑ x_2, (K (x x_1) (x x_2) - κ * J (x x_1) (x x_2)) ≤ nuclearRepulsion nuclei - κ * Cn - E + ∑ i, w s i * (κ * Nu (J (x i)) - Nu (K (x i))) + 1 / 2 * ∑ x_1, ∑ x_2, w s x_1 * w s x_2 * (K (x x_1) (x x_2) - κ * J (x x_1) (x x_2)) + 300 * L⁻¹ -/ linarith
lemma remove {κ E f s} (hk:κ=0∨κ=1) (P:Posi κ (V κ E 1)) (h:Good f) (an:Anti s f) (u:κ≠0→∀i,w s i≠0→Up f i) : 0≤∫ x,den (w s) (V κ E (w s)) f x := by
  by_contra! neg
  --> neg : ∫ (x : X), den (w s) (V κ E (w s)) f x < 0  ⊢ False
  have i1 := h.den (iV h κ E _ u) (w s)
  --> i1 : Integrable (den (w s) (V κ E (w s)) f) volume
  have i2 := h.den (h.k 300) 1
  --> i2 : Integrable (den 1 (fun x => 300) f) volume
  obtain ⟨R,R0,hR⟩ := h.c.isBounded.exists_pos_norm_le
  --> R : ℝ;  R0 : R > 0;  hR : ∀ x ∈ tsupport f, ‖x‖ ≤ R
  have t := ((tendsto_inv_atTop_zero (𝕜:=ℝ)).mul_const (∫ x,den 1 (fun _=>300) f x)).const_add (∫ x,den (w s) (V κ E (w s)) f x)
  --> t : Filter.Tendsto (fun x => (∫ (x : X), den (w s) (V κ E (w s)) f x) + x⁻¹ * ∫ (x : X), den 1 (fun x => 300) f x) Filter.atTop (nhds ((∫ (x : X), den (w s) (V κ E (w s)) f x) + 0 * ∫ (x : X), den 1 (fun x => 300) f x))
  obtain ⟨L,n,l1⟩ := ((t.eventually_lt_const (u:=0) (by simpa using neg)).and (Filter.eventually_ge_atTop 1)).exists
  --> L : ℝ;  n : (∫ (x : X), den (w s) (V κ E (w s)) f x) + L⁻¹ * ∫ (x : X), den 1 (fun x => 300) f x < 0
  --> l1 : 1 ≤ L
  have l : 0<L := by linarith
  rw [←integral_const_mul,←integral_add i1 (i2.const_mul _)] at n
  --> n : ∫ (a : X), den (w s) (V κ E (w s)) f a + L⁻¹ * den 1 (fun x => 300) f a < 0
  let c (i) : ℝ := if s i then 1 else L⁻¹
  have c0 (i) : c i≠0 := by dsimp [c]; /-> ⊢ ¬(if s i = true then 1 else L⁻¹) = 0 -/ split_ifs <;> positivity
  let M:X≃L[ℝ]X := (LinearEquiv.piCongrRight fun i=>LinearEquiv.smulOfNeZero ℝ Space (c i) (c0 i)).toContinuousLinearEquiv
  have Ma (x i) : M x i=c i•x i := rfl
  let a:X := fun i=>if s i then 0 else !₂[0,0,(i.val+1)*(2*R+16)]
  let F (x) := f (M x-a)
  let H := M.toHomeomorph.trans (Homeomorph.subRight a)
  have g : Good F := ⟨h.s.comp (M.contDiff.sub contDiff_const),h.c.comp_homeomorph H⟩
  let b (i:I) : ℕ := if s i then 0 else i.val+1
  have lr := mul_pos l R0
  --> lr : 0 < L * R
  have T : 0≤L*(2*R+16) := by positivity
  have bd (x) (m:x∈tsupport F) (i) : |x i 2-b i*(L*(2*R+16))|≤L*R := by
    have m' : M x-a∈tsupport f := H.continuous.closure_preimage_subset (Function.support f) m
    have t := (PiLp.norm_apply_le _ 2).trans ((norm_le_pi_norm _ i).trans (hR _ m'))
    --> t : ‖((M x - a) i).ofLp 2‖ ≤ R
    cases e:s i <;> simp [Ma,c,a,b,e] at t ⊢
    --> e : s i = false;  t : |L⁻¹ * (x i).ofLp 2 - (↑↑i + 1) * (2 * R + 16)| ≤ R
    --> ⊢ |(x i).ofLp 2 - (↑↑i + 1) * (L * (2 * R + 16))| ≤ L * R
    · refine le_trans (le_of_eq ?_) (mul_le_mul_of_nonneg_left t l.le)
      --> ⊢ |(x i).ofLp 2 - (↑↑i + 1) * (L * (2 * R + 16))| = L * |L⁻¹ * (x i).ofLp 2 - (↑↑i + 1) * (2 * R + 16)|
      rw [show x i 2-(i.val+1)*(L*(2*R+16))=L*(L⁻¹*x i 2-(i.val+1)*(2*R+16)) by field_simp,abs_mul,abs_of_pos l]
    --> e : s i = true;  t : |(x i).ofLp 2| ≤ R  ⊢ |(x i).ofLp 2| ≤ L * R
    · nlinarith
  have hi (x) (m:x∈tsupport F) (j) (e:s j=false) : L+15≤x j 2 := by
    have : (1:ℝ)≤b j := by simp [b,e]
    linarith [(abs_le.1 (bd x m j)).1,mul_le_mul_of_nonneg_right this T]
  have sep (x) (m:x∈tsupport F) (y) (n:y∈tsupport F) (i j) (e:s j=false) (z:i≠j) : L≤|x i 2-y j 2| := by
    have : b i+1≤b j∨b j+1≤b i := Nat.lt_or_gt_of_ne (by cases q:s i <;> simp [b,e,q,Fin.val_inj,z])
    have : (b i:ℝ)+1≤b j∨(b j:ℝ)+1≤b i := by exact_mod_cast this
    have p := abs_le.1 (bd x m i); have q := abs_le.1 (bd y n j)
    --> p : -(L * R) ≤ (x i).ofLp 2 - ↑(b i) * (L * (2 * R + 16)) ∧ (x i).ofLp 2 - ↑(b i) * (L * (2 * R + 16)) ≤ L * R
    --> q : -(L * R) ≤ (y j).ofLp 2 - ↑(b j) * (L * (2 * R + 16)) ∧ (y j).ofLp 2 - ↑(b j) * (L * (2 * R + 16)) ≤ L * R
    rcases this with t|t <;> linarith [p.1,p.2,q.1,q.2,mul_le_mul_of_nonneg_right t T,le_abs_self (x i 2-y j 2),neg_le_abs (x i 2-y j 2)]
  have U (k:κ≠0) (i) : Up F i := fun x z=>by
    --> k : κ ≠ 0;  i : I;  x : X;  z : F x ≠ 0  ⊢ 0 < (x i).ofLp 2
    cases e:s i
    --> e : s i = false
    · linarith [hi x (subset_tsupport _ z) i e]
    --> e : s i = true
    · simpa [Ma,c,a,e] using u k i (by simp [w,e]) _ z
  have v := iV g κ E 1 fun k i _=>U k i
  --> v : In F (V κ E 1)
  have pos := anti (s:=s) P g (fun σ p q x=>by
    --> σ : Equiv.Perm I;  p : SP σ;  q : ∀ (i : I), s i = false → σ i = i;  x : X  ⊢ F (x ∘ ⇑σ) = sg σ * F x
    refine Eq.trans (congrArg f ?_) (an σ p q (M x-a))
    --> ⊢ M (x ∘ ⇑σ) - a = (M x - a) ∘ ⇑σ
    funext i
    --> i : I  ⊢ (M (x ∘ ⇑σ) - a) i = ((M x - a) ∘ ⇑σ) i
    by_cases z:σ i=i
    --> z : σ i = i
    · simp [Ma,z]
    --> z : ¬σ i = i
    have e : s i=true := by by_contra k; /-> k : ¬s i = true  ⊢ False -/ exact z (q i (by simpa using k))
    have e' : s (σ i)=true := by by_contra k; /-> k : ¬s (σ i) = true  ⊢ False -/ exact z (σ.injective (q _ (by simpa using k)))
    simp [Ma,c,a,e,e']) U v (fun σ x=>by
    --> σ : Equiv.Perm I;  x : X  ⊢ V κ E 1 (x ∘ ⇑σ) = V κ E 1 x
    simp only [V,VV,Pi.one_apply]
    --> ⊢ nuclearRepulsion nuclei - κ * Cn - E + ∑ x_1, 1 * (κ * Nu (J ((x ∘ ⇑σ) x_1)) - Nu (K ((x ∘ ⇑σ) x_1))) + 1 / 2 * ∑ x_1, ∑ x_2, 1 * 1 * (K ((x ∘ ⇑σ) x_1) ((x ∘ ⇑σ) x_2) - κ * J ((x ∘ ⇑σ) x_1) ((x ∘ ⇑σ) x_2)) = nuclearRepulsion nuclei - κ * Cn - E + ∑ x_1, 1 * (κ * Nu (J (x x_1)) - Nu (K (x x_1))) + 1 / 2 * ∑ x_1, ∑ x_2, 1 * 1 * (K (x x_1) (x x_2) - κ * J (x x_1) (x x_2))
    refine congrArg₂ _ (congrArg _ ?_) (congrArg _ ?_)
    --> ⊢ ∑ x_1, 1 * (κ * Nu (J ((x ∘ ⇑σ) x_1)) - Nu (K ((x ∘ ⇑σ) x_1))) = ∑ x_1, 1 * (κ * Nu (J (x x_1)) - Nu (K (x x_1)))
    · exact Fintype.sum_equiv σ _ _ fun _=>rfl
    --> ⊢ ∑ x_1, ∑ x_2, 1 * 1 * (K ((x ∘ ⇑σ) x_1) ((x ∘ ⇑σ) x_2) - κ * J ((x ∘ ⇑σ) x_1) ((x ∘ ⇑σ) x_2)) = ∑ x_1, ∑ x_2, 1 * 1 * (K (x x_1) (x x_2) - κ * J (x x_1) (x x_2))
    · exact Fintype.sum_equiv σ _ _ fun _=>Fintype.sum_equiv σ _ _ fun _=>rfl) (fun x m y n i j e z=>by
    --> x : X;  m : x ∈ tsupport F;  y : X;  n : y ∈ tsupport F;  i j : I;  e : s j = false;  z : x i = y j
    --> ⊢ i = j
    by_contra k; have := sep x m y n i j e k; simp [z] at this; /-> k : ¬i = j;  this : L ≤ 0  ⊢ False -/ linarith)
  --> pos : 0 ≤ ∫ (x : X), den 1 (V κ E 1) F x
  have C := chg M a (i1.add (i2.const_mul L⁻¹))
  --> C : Integrable (fun x => (den (w s) (V κ E (w s)) f + fun x => L⁻¹ * den 1 (fun x => 300) f x) (M x - a)) volume ∧ (∫ (x : X), (den (w s) (V κ E (w s)) f + fun x => L⁻¹ * den 1 (fun x => 300) f x) x < 0 → ∫ (x : X), (den (w s) (V κ E (w s)) f + fun x => L⁻¹ * den 1 (fun x => 300) f x) (M x - a) < 0)
  refine (pos.trans (integral_mono (g.den v 1) C.1 fun x=>?_)).not_gt (C.2 n)
  --> x : X
  --> ⊢ den 1 (V κ E 1) F x ≤ (den (w s) (V κ E (w s)) f + fun x => L⁻¹ * den 1 (fun x => 300) f x) (M x - a)
  have d (i k) : D F i k x=c i*D f i k (M x-a) := by
    have t : HasFDerivAt F _ x := (h.d _).hasFDerivAt.comp x (M.hasFDerivAt.sub_const a)
    --> t : HasFDerivAt F (fderiv ℝ f (M x - a) ∘SL ↑M) x
    have : M (ee i k)=c i•ee i k := by funext j; /-> j : I  ⊢ M (ee i k) j = (c i • ee i k) j -/ by_cases e:j=i <;> simp [Ma,ee,e]
    simp [D,t.fderiv,this]
  have A (i) : ∑ k,D F i k x^2≤w s i*∑ k,D f i k (M x-a)^2+L⁻¹*∑ k,D f i k (M x-a)^2 := by
    simp only [d,mul_pow,←Finset.mul_sum,←add_mul]
    --> ⊢ c i ^ 2 * ∑ i_1, D f i i_1 (M x - a) ^ 2 ≤ (w s i + L⁻¹) * ∑ k, D f i k (M x - a) ^ 2
    refine mul_le_mul_of_nonneg_right ?_ (by positivity)
    --> ⊢ c i ^ 2 ≤ w s i + L⁻¹
    simp only [c,w]; /-> ⊢ (if s i = true then 1 else L⁻¹) ^ 2 ≤ (if s i = true then 1 else 0) + L⁻¹ -/ split_ifs <;> nlinarith only [inv_pos.2 l,inv_le_one_of_one_le₀ l1]
  have A := Finset.sum_le_sum (s:=.univ) fun i _=>A i
  --> A : ∑ i, ∑ k, D F i k x ^ 2 ≤ ∑ i, (w s i * ∑ k, D f i k (M x - a) ^ 2 + L⁻¹ * ∑ k, D f i k (M x - a) ^ 2)
  rw [Finset.sum_add_distrib,←Finset.mul_sum] at A
  --> A : ∑ i, ∑ k, D F i k x ^ 2 ≤ ∑ x_1, w s x_1 * ∑ k, D f x_1 k (M x - a) ^ 2 + L⁻¹ * ∑ i, ∑ k, D f i k (M x - a) ^ 2
  have B : V κ E 1 x*F x^2≤(V κ E (w s) (M x-a)+300*L⁻¹)*F x^2 := by
    by_cases z:F x=0
    --> z : F x = 0
    · simp [z]
    --> z : ¬F x = 0
    have m := subset_tsupport F z
    --> m : x ∈ tsupport F
    have : V κ E (w s) (M x-a)=V κ E (w s) x := by
      simp only [V,VV]
      --> ⊢ nuclearRepulsion nuclei - κ * Cn - E + ∑ i, w s i * (κ * Nu (J ((M x - a) i)) - Nu (K ((M x - a) i))) + 1 / 2 * ∑ x_1, ∑ x_2, w s x_1 * w s x_2 * (K ((M x - a) x_1) ((M x - a) x_2) - κ * J ((M x - a) x_1) ((M x - a) x_2)) = nuclearRepulsion nuclei - κ * Cn - E + ∑ i, w s i * (κ * Nu (J (x i)) - Nu (K (x i))) + 1 / 2 * ∑ x_1, ∑ x_2, w s x_1 * w s x_2 * (K (x x_1) (x x_2) - κ * J (x x_1) (x x_2))
      refine congrArg₂ _ (congrArg _ (Finset.sum_congr rfl fun i _=>?_)) (congrArg _ (Finset.sum_congr rfl fun i _=>Finset.sum_congr rfl fun j _=>?_))
      --> i : I;  x✝ : i ∈ Finset.univ
      --> ⊢ w s i * (κ * Nu (J ((M x - a) i)) - Nu (K ((M x - a) i))) = w s i * (κ * Nu (J (x i)) - Nu (K (x i)))
      · cases e:s i <;> simp [w,Ma,a,c,e]
      --> i : I;  x✝¹ : i ∈ Finset.univ;  j : I;  x✝ : j ∈ Finset.univ
      --> ⊢ w s i * w s j * (K ((M x - a) i) ((M x - a) j) - κ * J ((M x - a) i) ((M x - a) j)) = w s i * w s j * (K (x i) (x j) - κ * J (x i) (x j))
      · cases e:s i <;> cases e':s j <;> simp [w,Ma,a,c,e,e']
    rw [this]
    --> ⊢ V κ E 1 x * F x ^ 2 ≤ (V κ E (w s) x + 300 * L⁻¹) * F x ^ 2
    exact mul_le_mul_of_nonneg_right (far hk E s x L l fun j e=>⟨hi x m j e,fun i=>sep x m x m i j e⟩) (sq_nonneg _)
  simp only [den,Pi.add_apply,Pi.one_apply,one_mul]
  --> ⊢ (∑ x_1, ∑ k, D F x_1 k x ^ 2) / 2 + V κ E 1 x * F x ^ 2 ≤ (∑ i, w s i * ∑ k, D f i k (M x - a) ^ 2) / 2 + V κ E (w s) (M x - a) * f (M x - a) ^ 2 + L⁻¹ * ((∑ x_1, ∑ k, D f x_1 k (M x - a) ^ 2) / 2 + 300 * f (M x - a) ^ 2)
  rw [show f (M x-a)=F x from rfl]; /-> ⊢ … ≤ … + V κ E (w s) (M x - a) * F x ^ 2 + L⁻¹ * (… + 300 * F x ^ 2) -/ linarith only [A,B]
def tr (b:Bool) (t:ℝ) := if b then Real.sin t else Real.cos t
def tr' (b:Bool) (t:ℝ) := if b then Real.cos t else -Real.sin t
def FF (θ:ℝ→ℝ) (s:I→Bool) (x:X) := ∏ i,tr (s i) (θ (x i 2))
lemma sp (a b:I→Bool→ℝ) : ∑ s:I→Bool,(∏ i,a i (s i))*(∏ i,b i (s i))=∏ i,(a i true*b i true+a i false*b i false) := by
  simp only [←Finset.prod_mul_distrib]
  --> ⊢ ∑ x, ∏ x_1, a x_1 (x x_1) * b x_1 (x x_1) = ∏ i, (a i true * b i true + a i false * b i false)
  rw [←Fintype.prod_sum fun i t=>a i t*b i t]; /-> ⊢ ∏ i, ∑ j, a i j * b i j = ∏ i, (a i true * b i true + a i false * b i false) -/ simp
lemma mom (θ x) (S:Finset I) : ∑ s,FF θ s x^2*∏ i∈S,w s i=∏ i∈S,Real.sin (θ (x i 2))^2 := by
  have := sp (fun i b=>tr b (θ (x i 2))^2) (fun i b=>if i∈S then (if b then 1 else 0) else 1)
  --> this : (∑ s, (∏ i, tr (s i) (θ ((x i).ofLp 2)) ^ 2) * ∏ i, if i ∈ S then if s i = true then 1 else 0 else 1) = ∏ i, ((tr true (θ ((x i).ofLp 2)) ^ 2 * if i ∈ S then if true = true then 1 else 0 else 1) + tr false (θ ((x i).ofLp 2)) ^ 2 * if i ∈ S then if false = true then 1 else 0 else 1)
  simp only [Fintype.prod_ite_mem,Finset.prod_pow] at this
  --> this : (∑ x_1, (∏ x_2, tr (x_1 x_2) (θ ((x x_2).ofLp 2))) ^ 2 * ∏ i ∈ S, if x_1 i = true then 1 else 0) = ∏ x_1, ((tr true (θ ((x x_1).ofLp 2)) ^ 2 * if x_1 ∈ S then if True then 1 else 0 else 1) + tr false (θ ((x x_1).ofLp 2)) ^ 2 * if x_1 ∈ S then if false = true then 1 else 0 else 1)
  refine this.trans ?_
  --> ⊢ ∏ x_1, ((tr true (θ ((x x_1).ofLp 2)) ^ 2 * if x_1 ∈ S then if True then 1 else 0 else 1) + tr false (θ ((x x_1).ofLp 2)) ^ 2 * if x_1 ∈ S then if false = true then 1 else 0 else 1) = …
  rw [←Fintype.prod_ite_mem S]
  --> ⊢ … = ∏ i, if i ∈ S then Real.sin (θ ((x i).ofLp 2)) ^ 2 else 1
  refine Finset.prod_congr rfl fun i _=>?_
  --> i : I;  x✝ : i ∈ Finset.univ
  --> ⊢ ((tr true (θ ((x i).ofLp 2)) ^ 2 * if i ∈ S then if True then 1 else 0 else 1) + tr false (θ ((x i).ofLp 2)) ^ 2 * if i ∈ S then if false = true then 1 else 0 else 1) = …
  by_cases e:i∈S <;> simp [e,tr]
lemma m0 (θ x) : ∑ s,FF θ s x^2=1 := by simpa using mom θ x ∅
lemma m1 (θ x) (a:I→ℝ) : ∑ s,FF θ s x^2*∑ i,w s i*a i=∑ i,Real.sin (θ (x i 2))^2*a i := by
  simp only [Finset.mul_sum]; rw [Finset.sum_comm]
  --> ⊢ ∑ y, ∑ x_1, FF θ x_1 x ^ 2 * (w x_1 y * a y) = ∑ x_1, Real.sin (θ ((x x_1).ofLp 2)) ^ 2 * a x_1
  refine Finset.sum_congr rfl fun i _=>?_
  --> i : I;  x✝ : i ∈ Finset.univ
  --> ⊢ ∑ x_1, FF θ x_1 x ^ 2 * (w x_1 i * a i) = Real.sin (θ ((x i).ofLp 2)) ^ 2 * a i
  have := mom θ x {i}
  --> this : ∑ s, FF θ s x ^ 2 * ∏ i ∈ {i}, w s i = ∏ i ∈ {i}, Real.sin (θ ((x i).ofLp 2)) ^ 2
  simp only [Finset.prod_singleton] at this
  --> this : ∑ x_1, FF θ x_1 x ^ 2 * w x_1 i = Real.sin (θ ((x i).ofLp 2)) ^ 2
  simp only [←mul_assoc,←Finset.sum_mul,this]
def VE (κ E:ℝ) (p:I→ℝ) := VV κ E p fun i j=>if i=j then p i else p i*p j
lemma mV (θ x κ E) : ∑ s,FF θ s x^2*V κ E (w s) x=VE κ E (fun i=>Real.sin (θ (x i 2))^2) x := by
  simp only [V,VE,VV,mul_add,Finset.sum_add_distrib,m1,←Finset.sum_mul,m0,one_mul]
  refine congrArg _ ?_
  --> ⊢ ∑ x_1, FF θ x_1 x ^ 2 * (1 / 2 * ∑ x_2, ∑ x_3, w x_1 x_2 * w x_1 x_3 * (K (x x_2) (x x_3) - κ * J (x x_2) (x x_3))) = 1 / 2 * ∑ x_1, ∑ x_2, (if x_1 = x_2 then Real.sin (θ ((x x_1).ofLp 2)) ^ 2 else Real.sin (θ ((x x_1).ofLp 2)) ^ 2 * Real.sin (θ ((x x_2).ofLp 2)) ^ 2) * (K (x x_1) (x x_2) - κ * J (x x_1) (x x_2))
  simp only [mul_left_comm _ (1/2:ℝ)]; rw [←Finset.mul_sum]; refine congrArg _ ?_
  --> ⊢ ∑ i, FF θ i x ^ 2 * ∑ x_1, ∑ x_2, w i x_1 * w i x_2 * … = ∑ x_1, ∑ x_2, (if x_1 = x_2 then Real.sin (θ ((x x_1).ofLp 2)) ^ 2 else Real.sin (θ ((x x_1).ofLp 2)) ^ 2 * Real.sin (θ ((x x_2).ofLp 2)) ^ 2) * (K (x x_1) (x x_2) - κ * J (x x_1) (x x_2))
  simp only [Finset.mul_sum]; rw [Finset.sum_comm]
  --> ⊢ ∑ y, ∑ x_1, ∑ i, FF θ x_1 x ^ 2 * (w x_1 y * w x_1 i * (K (x y) (x i) - κ * J (x y) (x i))) = …
  refine Finset.sum_congr rfl fun i _=>?_
  --> i : I;  x✝ : i ∈ Finset.univ
  --> ⊢ ∑ x_1, ∑ i_1, FF θ x_1 x ^ 2 * (w x_1 i * w x_1 i_1 * (K (x i) (x i_1) - κ * J (x i) (x i_1))) = ∑ x_1, (if i = x_1 then Real.sin (θ ((x i).ofLp 2)) ^ 2 else Real.sin (θ ((x i).ofLp 2)) ^ 2 * Real.sin (θ ((x x_1).ofLp 2)) ^ 2) * (K (x i) (x x_1) - κ * J (x i) (x x_1))
  rw [Finset.sum_comm]; refine Finset.sum_congr rfl fun j _=>?_
  --> j : I;  x✝ : j ∈ Finset.univ
  --> ⊢ ∑ x_1, FF θ x_1 x ^ 2 * (w x_1 i * w x_1 j * (K (x i) (x j) - κ * J (x i) (x j))) = (if i = j then Real.sin (θ ((x i).ofLp 2)) ^ 2 else Real.sin (θ ((x i).ofLp 2)) ^ 2 * Real.sin (θ ((x j).ofLp 2)) ^ 2) * (K (x i) (x j) - κ * J (x i) (x j))
  simp only [←mul_assoc,←Finset.sum_mul]; refine congrArg (·*_) ?_
  --> ⊢ ∑ i_1, FF θ i_1 x ^ 2 * w i_1 i * w i_1 j = if i = j then Real.sin (θ ((x i).ofLp 2)) ^ 2 else …
  have ww (s) : w s j*w s j=w s j := by unfold w; /-> ⊢ ((if s j = true then 1 else 0) * if s j = true then 1 else 0) = if s j = true then 1 else 0 -/ split_ifs <;> simp
  by_cases e:i=j
  --> e : i = j
  · simpa [e,mul_assoc,ww] using mom θ x {j}
  --> e : ¬i = j
  · simpa [e,mul_assoc] using mom θ x {i,j}
lemma gF {θ f} (t:ContDiff ℝ (⊤:ℕ∞) θ) (h:Good f) (s) : Good fun x=>FF θ s x*f x := by
  refine ⟨ContDiff.mul (contDiff_prod fun i _=>?_) h.s,h.c.mul_left⟩
  --> i : I;  x✝ : i ∈ Finset.univ  ⊢ ContDiff ℝ ↑⊤ fun y => tr (s i) (θ ((y i).ofLp 2))
  unfold tr; split_ifs
  --> h✝ : s i = true  ⊢ ContDiff ℝ ↑⊤ fun y => Real.sin (θ ((y i).ofLp 2))
  exacts [(t.comp (Z i).contDiff).sin,(t.comp (Z i).contDiff).cos]
lemma aF (θ s) {f:X→ℝ} (h:Pauli 7 f) : Anti s fun x=>FF θ s x*f x := by
  intro σ p q x
  --> σ : Equiv.Perm I;  p : SP σ;  q : ∀ (i : I), s i = false → σ i = i;  x : X
  --> ⊢ (fun x => FF θ s x * f x) (x ∘ ⇑σ) = sg σ * (fun x => FF θ s x * f x) x
  have e (i) : s (σ i)=s i := by have:=q i; have:=q (σ i); have:σ (σ i)=σ i→σ i=i:=(σ.injective ·); grind
  have : FF θ s (x∘σ)=FF θ s x := Fintype.prod_equiv σ _ _ fun i=>by simp [e]
  simp only [this,pauli h σ p]; /-> ⊢ FF θ s x * (sg σ * f x) = sg σ * (FF θ s x * f x) -/ ring
lemma ims0 {θ f} (t:ContDiff ℝ (⊤:ℕ∞) θ) (h:Good f) (i k x) : ∑ s,D (fun x=>FF θ s x*f x) i k x^2=D f i k x^2+if k=2 then deriv θ (x i 2)^2*f x^2 else 0 := by
  let b (j:I) (s:Bool) := if j=i then tr' s (θ (x j 2)) else tr s (θ (x j 2))
  let c := if k=2 then deriv θ (x i 2)*f x else 0
  have dt (s y) : HasDerivAt (tr s) (tr' s y) y := by cases s; /-> ⊢ HasDerivAt (tr false) (tr' false y) y -/ exacts [Real.hasDerivAt_cos y,Real.hasDerivAt_sin y]
  have d (s) : D (fun x=>FF θ s x*f x) i k x=FF θ s x*D f i k x+(∏ j,b j (s j))*c := by
    have a (j:I) : HasFDerivAt (fun x:X=>tr (s j) (θ (x j 2))) ((tr' (s j) (θ (x j 2))*deriv θ (x j 2))•Z j) x := by
      have := ((dt (s j) _).comp (Z j x) (t.differentiable (by simp) _).hasDerivAt).comp_hasFDerivAt x (Z j).hasFDerivAt
      --> this : HasFDerivAt ((tr (s j) ∘ θ) ∘ ⇑(Z j)) ((tr' (s j) (θ ((Z j) x)) * deriv θ ((Z j) x)) • Z j) x
      exact this
    have q : HasFDerivAt (fun x=>FF θ s x*f x) _ x := (HasFDerivAt.finset_prod (u:=.univ) fun j _=>a j).mul (h.d x).hasFDerivAt
    --> q : HasFDerivAt (fun x => FF θ s x * f x) ((∏ i, tr (s i) (θ ((x i).ofLp 2))) • fderiv ℝ f x + f x • ∑ i, (∏ j ∈ Finset.univ.erase i, tr (s j) (θ ((x j).ofLp 2))) • (tr' (s i) (θ ((x i).ofLp 2)) * deriv θ ((x i).ofLp 2)) • Z i) x
    have e (j) : ee i k j 2=if j=i then (if k=2 then 1 else 0) else 0 := by by_cases z:j=i <;> simp [ee,z,@eq_comm _ k]
    have p : ∏ j,b j (s j)=tr' (s i) (θ (x i 2))*∏ j∈Finset.univ.erase i,tr (s j) (θ (x j 2)) := by
      rw [←Finset.mul_prod_erase _ _ (Finset.mem_univ i)]
      --> ⊢ b i (s i) * ∏ x ∈ Finset.univ.erase i, b x (s x) = …
      exact congrArg₂ _ (if_pos rfl) (Finset.prod_congr rfl fun j m=>if_neg (Finset.ne_of_mem_erase m))
    rw [D,q.fderiv,p]; simp [e,c,D,FF]; /-> ⊢ (if k = 2 then f x * ((∏ x_1 ∈ Finset.univ.erase i, tr (s x_1) (θ ((x x_1).ofLp 2))) * (tr' (s i) (θ ((x i).ofLp 2)) * deriv θ ((x i).ofLp 2))) else 0) = if k = 2 then (tr' (s i) (θ ((x i).ofLp 2)) * ∏ x_1 ∈ Finset.univ.erase i, tr (s x_1) (θ ((x x_1).ofLp 2))) * (deriv θ ((x i).ofLp 2) * f x) else 0 -/ split_ifs <;> ring
  have A : ∑ s,FF θ s x*∏ j,b j (s j)=0 := (sp (fun j s=>tr s (θ (x j 2))) b).trans (Finset.prod_eq_zero (Finset.mem_univ i) (by simp [b,tr,tr']; /-> ⊢ Real.sin (θ ((x i).ofLp 2)) * Real.cos (θ ((x i).ofLp 2)) + -(Real.cos (θ ((x i).ofLp 2)) * Real.sin (θ ((x i).ofLp 2))) = 0 -/ ring))
  have B := (sp b b).trans (Finset.prod_eq_one fun j _=>by by_cases e:j=i <;> simp [b,e,tr,tr',←sq])
  --> B : ∑ s, (∏ i, b i (s i)) * ∏ i, b i (s i) = 1
  have e (a b d:ℝ) : (a*d+b*c)^2=a^2*d^2+a*b*(2*d*c)+b*b*c^2 := by ring
  simp only [d,e,Finset.sum_add_distrib,←Finset.sum_mul,A,B,m0]; /-> ⊢ 1 * D f i k x ^ 2 + 0 * (2 * D f i k x * c) + 1 * c ^ 2 = … -/ simp [c,mul_pow]
lemma ims {θ f U} {c:ℝ} (t:ContDiff ℝ (⊤:ℕ∞) θ) (d:∀z,deriv θ z^2≤c) (h:Good f) (u:In f U) (W:(I→Bool)→X→ℝ)
    (a:∀s,In (fun x=>FF θ s x*f x) (W s) ∧ 0≤∫ x,den 1 (W s) (fun x=>FF θ s x*f x) x)
    (b:∀x:X,(∀i j,i≠j→x i≠x j)→f x≠0→∑ s,FF θ s x^2*W s x+13*c/2≤U x) : 0≤∫ x,den 1 U f x := by
  have i (s) := (gF t h s).den (a s).1 1
  --> i : ∀ (s : I → Bool), Integrable (den 1 (W s) fun x => FF θ s x * f x) volume
  refine (Finset.sum_nonneg (s:=.univ) fun s _=>(a s).2).trans ?_
  --> ⊢ ∑ i, ∫ (x : X), den 1 (W i) (fun x => FF θ i x * f x) x ≤ ∫ (x : X), den 1 U f x
  rw [←integral_finset_sum _ fun s _=>i s]
  --> ⊢ ∫ (a : X), ∑ i, den 1 (W i) (fun x => FF θ i x * f x) a ≤ ∫ (x : X), den 1 U f x
  refine integral_mono_ae (integrable_finset_sum _ fun s _=>i s) (h.den u 1) (aei.mono fun x inj=>?_)
  --> x : X;  inj : ∀ (i j : I), i ≠ j → x i ≠ x j
  --> ⊢ (fun a => ∑ i, den 1 (W i) (fun x => FF θ i x * f x) a) x ≤ den 1 U f x
  have A (i) : ∑ s,∑ k,D (fun x=>FF θ s x*f x) i k x^2≤∑ k,D f i k x^2+c*f x^2 := by
    rw [Finset.sum_comm]; simp [ims0 t h,Finset.sum_add_distrib]; /-> ⊢ deriv θ ((x i).ofLp 2) ^ 2 * f x ^ 2 ≤ c * f x ^ 2 -/ exact mul_le_mul_of_nonneg_right (d _) (sq_nonneg _)
  have A := Finset.sum_le_sum (s:=.univ) fun i _=>A i
  --> A : ∑ i, ∑ s, ∑ k, D (fun x => FF θ s x * f x) i k x ^ 2 ≤ ∑ i, (∑ k, D f i k x ^ 2 + c * f x ^ 2)
  rw [Finset.sum_comm] at A; simp only [Finset.sum_add_distrib,Finset.sum_const,Finset.card_univ,Fintype.card_fin,nsmul_eq_mul,Nat.cast_ofNat] at A
  --> A : ∑ y, ∑ x_1, ∑ k, D (fun x => FF θ y x * f x) x_1 k x ^ 2 ≤ ∑ x_1, ∑ k, D f x_1 k x ^ 2 + 13 * (c * f x ^ 2)
  have B : (∑ s,FF θ s x^2*W s x+13*c/2)*f x^2≤U x*f x^2 := by
    by_cases z:f x=0
    --> z : f x = 0
    · simp [z]
    --> z : ¬f x = 0
    exact mul_le_mul_of_nonneg_right (b x inj z) (sq_nonneg _)
  have e (s) : W s x*(FF θ s x*f x)^2=FF θ s x^2*W s x*f x^2 := by ring
  simp only [den,Pi.one_apply,one_mul,e,Finset.sum_add_distrib,←Finset.sum_div,←Finset.sum_mul]; /-> ⊢ (∑ i, ∑ x_1, ∑ k, D (fun x => FF θ i x * f x) x_1 k x ^ 2) / 2 + (∑ i, FF θ i x ^ 2 * W i x) * f x ^ 2 ≤ (∑ x_1, ∑ k, D f x_1 k x ^ 2) / 2 + U x * f x ^ 2 -/ linarith
lemma ramp (b:ℝ) (p:0<b) : ∃θ:ℝ→ℝ,ContDiff ℝ (⊤:ℕ∞) θ ∧ (∀z,deriv θ z^2≤(1.572/b)^2) ∧ (∀z,z≤b/10000→θ z=0) ∧ (∀z,b≤z→θ z=Real.pi/2) ∧ ∀z,0≤z→z≤b→0≤θ z ∧ θ z≤Real.pi/2 ∧ θ z≤1.572/b*z ∧ Real.pi/2-θ z≤1.572/b*(b-z) := by
  let B:ContDiffBump (0.50005*b) := ⟨0.4999*b,0.49995*b,by linarith,by linarith⟩
  let g := B.normed volume
  have c : Continuous g := B.continuous_normed
  have s : Function.support g=Set.Ioo (b/10000) b := by
    rw [B.support_normed_eq,Real.ball_eq_Ioo]; /-> ⊢ Set.Ioo (0.50005 * b - B.rOut) (0.50005 * b + B.rOut) = Set.Ioo (b / 10000) b -/ congr 1 <;> simp only [B] <;> ring
  let θ (z:ℝ) := Real.pi/2*∫ t in 0..z,g t
  have d (z) : HasDerivAt θ (Real.pi/2*g z) z := (c.integral_hasStrictDerivAt 0 z).hasDerivAt.const_mul _
  have df : Differentiable ℝ θ := fun z=>(d z).differentiableAt
  have lo (z) : 0≤deriv θ z := by rw [(d z).deriv]; /-> ⊢ 0 ≤ Real.pi / 2 * g z -/ exact mul_nonneg (by positivity) (B.nonneg_normed z)
  have hi (z) : deriv θ z≤1.572/b := by
    have t : g z≤1/volume.real (Metric.closedBall (0.50005*b) B.rIn) := div_le_div₀ zero_le_one B.le_one (by rw [Real.volume_real_closedBall B.rIn_pos.le]; linarith [B.rIn_pos]) (B.measure_closedBall_le_integral volume)
    rw [Real.volume_real_closedBall B.rIn_pos.le,le_div_iff₀ (by linarith [B.rIn_pos])] at t
    --> t : g z * (2 * B.rIn) ≤ 1
    simp only [B] at t
    --> t : g z * (2 * (0.4999 * b)) ≤ 1
    rw [(d z).deriv,le_div_iff₀ p]; /-> ⊢ Real.pi / 2 * g z * b ≤ 1.572 -/ nlinarith [Real.pi_lt_d4,Real.pi_pos]
  have z0 : θ 0=0 := by simp [θ]
  have z1 (z) (h:b≤z) : θ z=Real.pi/2 := by
    simp only [θ]; rw [intervalIntegral.integral_eq_integral_of_support_subset,B.integral_normed,mul_one]
    --> ⊢ Function.support g ⊆ Set.Ioc 0 z
    rw [s]; /-> ⊢ Set.Ioo (b / 10000) b ⊆ Set.Ioc 0 z -/ exact fun x m=>⟨by linarith [m.1],by linarith [m.2]⟩
  have m := monotone_of_deriv_nonneg df lo
  --> m : Monotone θ
  refine ⟨θ,contDiff_infty_iff_deriv.2 ⟨df,?_⟩,fun z=>pow_le_pow_left₀ (lo z) (hi z) 2,fun z h=>?_,z1,fun z h k=>⟨z0 ▸ m h,z1 b le_rfl ▸ m k,?_,?_⟩⟩
  --> ⊢ ContDiff ℝ (↑⊤) (deriv θ)
  · rw [funext fun z=>(d z).deriv]; /-> ⊢ ContDiff ℝ ↑⊤ fun z => Real.pi / 2 * g z -/ exact contDiff_const.mul B.contDiff_normed
  --> z : ℝ;  h : z ≤ b / 10000  ⊢ θ z = 0
  · simp only [θ]; rw [intervalIntegral.integral_congr (g:=fun _=>0)]
    --> ⊢ Real.pi / 2 * ∫ (x : ℝ) in 0..z, 0 = 0
    · simp
    --> ⊢ Set.EqOn g (fun x => 0) (Set.uIcc 0 z)
    intro x m; by_contra n
    --> x : ℝ;  m : x ∈ Set.uIcc 0 z;  n : ¬g x = (fun x => 0) x  ⊢ False
    have : x∈Set.Ioo (b/10000) b := s ▸ Function.mem_support.2 n
    exact this.1.not_ge (m.2.trans (max_le (by positivity) h))
  --> z : ℝ;  h : 0 ≤ z;  k : z ≤ b  ⊢ θ z ≤ 1.572 / b * z
  · simpa [z0] using image_sub_le_mul_sub_of_deriv_le df hi h
  --> z : ℝ;  h : 0 ≤ z;  k : z ≤ b  ⊢ Real.pi / 2 - θ z ≤ 1.572 / b * (b - z)
  · simpa only [z1 b le_rfl] using image_sub_le_mul_sub_of_deriv_le df hi k
def UU (t:ℚ) : ℚ := if t≤0 then 1 else (1-2*(t/2-(t/2)^3/6)^2)^2
lemma UUb (t:ℚ) {θ:ℝ} (a:t≤θ) (b:θ≤Real.pi/2) : Real.cos θ^2≤UU t := by
  unfold UU; split_ifs with h
  --> h : t ≤ 0  ⊢ Real.cos θ ^ 2 ≤ ↑1
  · exact_mod_cast Real.cos_sq_le_one θ
  --> h : ¬t ≤ 0  ⊢ Real.cos θ ^ 2 ≤ ↑((1 - 2 * (t / 2 - (t / 2) ^ 3 / 6) ^ 2) ^ 2)
  have p : (0:ℝ)<t := by exact_mod_cast not_le.1 h
  push_cast; generalize (t:ℝ)=u at *
  --> u : ℝ;  a : u ≤ θ;  p : 0 < u  ⊢ Real.cos θ ^ 2 ≤ (1 - 2 * (u / 2 - (u / 2) ^ 3 / 6) ^ 2) ^ 2
  refine pow_le_pow_left₀ (Real.cos_nonneg_of_mem_Icc ⟨by linarith,b⟩) ((Real.cos_le_cos_of_nonneg_of_le_pi p.le (by linarith) a).trans ?_) 2
  --> ⊢ Real.cos u ≤ 1 - 2 * (u / 2 - (u / 2) ^ 3 / 6) ^ 2
  have : u^2≤4 := by nlinarith [Real.pi_le_four]
  have s := pow_le_pow_left₀ (by nlinarith) (Real.sin_gt_sub_cube (half_pos p)).le 2
  --> s : (u / 2 - (u / 2) ^ 3 / 6) ^ 2 ≤ Real.sin (u / 2) ^ 2
  have c := Real.cos_two_mul (u/2)
  --> c : Real.cos (2 * (u / 2)) = 2 * Real.cos (u / 2) ^ 2 - 1
  rw [show 2*(u/2)=u by ring,Real.cos_sq'] at c; /-> c : Real.cos u = 2 * (1 - Real.sin (u / 2) ^ 2) - 1 -/ linarith
def box (c:ℚ→ℚ→ℚ→ℚ→Bool) : ℕ→ℚ→ℚ→ℚ→ℚ→Bool
 | 0,_,_,_,_=>false
 | n+1,a,b,u,v=>c a b u v || if v - u ≤ 2*(b-a) then box c n a ((a+b)/2) u v && box c n ((a+b)/2) b u v else box c n a b u ((u+v)/2) && box c n a b ((u+v)/2) v
lemma boxs {c} {P:Prop} (z r:ℝ) (h:∀a b u v:ℚ,c a b u v=true → a ≤ z → z ≤ b → u ≤ r → r ≤ v → P) (n) : ∀a b u v:ℚ,box c n a b u v=true → a ≤ z → z ≤ b → u ≤ r → r ≤ v → P := by
  induction' n with n ih
  --> ⊢ ∀ (a b u v : ℚ), box c 0 a b u v = true → ↑a ≤ z → z ≤ ↑b → ↑u ≤ r → r ≤ ↑v → P
  · simp [box]
  --> ih : ∀ (a b u v : ℚ), box c n a b u v = true → ↑a ≤ z → z ≤ ↑b → ↑u ≤ r → r ≤ ↑v → P
  --> ⊢ ∀ (a b u v : ℚ), box c (n + 1) a b u v = true → ↑a ≤ z → z ≤ ↑b → ↑u ≤ r → r ≤ ↑v → P
  intro a b u v e A B C D
  --> a b u v : ℚ;  e : box c (n + 1) a b u v = true;  A : ↑a ≤ z;  B : z ≤ ↑b;  C : ↑u ≤ r;  D : r ≤ ↑v
  rw [box,Bool.or_eq_true] at e
  --> e : c a b u v = true ∨ (if v - u ≤ 2 * (b - a) then box c n a ((a + b) / 2) u v && box c n ((a + b) / 2) b u v else box c n a b u ((u + v) / 2) && box c n a b ((u + v) / 2) v) = true
  rcases e with e|e
  --> e : c a b u v = true
  · exact h _ _ _ _ e A B C D
  --> e : (if v - u ≤ 2 * (b - a) then box c n a ((a + b) / 2) u v && box c n ((a + b) / 2) b u v else box c n a b u ((u + v) / 2) && box c n a b ((u + v) / 2) v) = true
  split_ifs at e <;> rw [Bool.and_eq_true] at e
  --> h✝ : v - u ≤ 2 * (b - a);  e : box c n a ((a + b) / 2) u v = true ∧ box c n ((a + b) / 2) b u v = true
  · exact (le_total z _).elim (fun t=>ih _ _ _ _ e.1 A t C D) fun t=>ih _ _ _ _ e.2 t B C D
  --> h✝ : ¬v - u ≤ 2 * (b - a)
  --> e : box c n a b u ((u + v) / 2) = true ∧ box c n a b ((u + v) / 2) v = true
  · exact (le_total r _).elim (fun t=>ih _ _ _ _ e.1 A B C t) fun t=>ih _ _ _ _ e.2 A B t D
def cL (a b _u _v:ℚ) : Bool :=
  let q:=UU (0.131*a-0.0013); let p:=UU (1.5707-0.131*b)
  decide (0<a ∧ b<15 ∧ (12*p^2+p)/4/a+q/32+13*max 0 (q/(15-b)-1/(15+b))≤0.2935)
lemma okL : box cL 22 0.0012 12 0 0=true := by decide +kernel
lemma numL {z θ:ℝ} (l:0.0012≤z) (u:z≤12) (h:0≤θ ∧ θ≤Real.pi/2 ∧ θ≤1.572/12*z ∧ Real.pi/2-θ≤1.572/12*(12-z)) :
    (12*(Real.sin θ^2)^2+Real.sin θ^2)/4/z+Real.cos θ^2/32+13*max 0 (Real.cos θ^2/(15-z)-1/(15+z))≤0.2935 := by
  obtain ⟨h0,h1,h2,h3⟩ := h
  --> h0 : 0 ≤ θ;  h1 : θ ≤ Real.pi / 2;  h2 : θ ≤ 1.572 / 12 * z
  --> h3 : Real.pi / 2 - θ ≤ 1.572 / 12 * (12 - z)
  refine boxs z 0 (fun a b _ _ e A B _ _=>?_) _ _ _ _ _ okL (by simpa using l) (by simpa) (by simp) (by simp)
  --> a b x✝³ x✝² : ℚ;  e : cL a b x✝³ x✝² = true;  A : ↑a ≤ z;  B : z ≤ ↑b;  x✝¹ : ↑x✝³ ≤ 0;  x✝ : 0 ≤ ↑x✝²
  obtain ⟨a0,b0,e⟩ := of_decide_eq_true e
  --> a0 : 0 < a;  b0 : b < 15
  --> e : (12 * UU (1.5707 - 0.131 * b) ^ 2 + UU (1.5707 - 0.131 * b)) / 4 / a + UU (0.131 * a - 13e-4) / 32 + 13 * max 0 (UU (0.131 * a - 13e-4) / (15 - b) - 1 / (15 + b)) ≤ 0.2935
  have q := UUb (0.131*a-0.0013) (by push_cast; linarith [Real.pi_gt_d4]) h1
  --> q : Real.cos θ ^ 2 ≤ ↑(UU (0.131 * a - 13e-4))
  have p := UUb (1.5707-0.131*b) (θ:=Real.pi/2-θ) (by push_cast; linarith [Real.pi_gt_d4]) (by linarith)
  --> p : Real.cos (Real.pi / 2 - θ) ^ 2 ≤ ↑(UU (1.5707 - 0.131 * b))
  rw [Real.cos_pi_div_two_sub] at p
  --> p : Real.sin θ ^ 2 ≤ ↑(UU (1.5707 - 0.131 * b))
  have e := (Rat.cast_le (K:=ℝ)).2 e
  --> e : ↑(… + …) ≤ ↑0.2935
  push_cast at e; rify at a0 b0
  --> e : (12 * ↑(UU (1.5707 - 0.131 * b)) ^ 2 + ↑(UU (1.5707 - 0.131 * b))) / 4 / ↑a + ↑(UU (0.131 * a - 13e-4)) / 32 + 13 * max 0 (↑(UU (0.131 * a - 13e-4)) / (15 - ↑b) - 1 / (15 + ↑b)) ≤ 0.2935
  --> a0 : 0 < ↑a;  b0 : ↑b < 15
  have := (sq_nonneg _).trans p; have := (sq_nonneg _).trans q; have := sub_pos.2 b0
  --> this✝¹ : 0 ≤ ↑(UU (1.5707 - 0.131 * b));  this✝ : 0 ≤ ↑(UU (0.131 * a - 13e-4));  this : 0 < 15 - ↑b
  refine le_trans ?_ e; /-> ⊢ … ≤ (12 * ↑(UU (1.5707 - 0.131 * b)) ^ 2 + ↑(UU (1.5707 - 0.131 * b))) / 4 / ↑a + ↑(UU (0.131 * a - 13e-4)) / 32 + 13 * max 0 (↑(UU (0.131 * a - 13e-4)) / (15 - ↑b) - 1 / (15 + ↑b)) -/ gcongr
def isq (x r:ℚ) : ℚ := let g:=abs r*0.7+11; let g:=(g+abs x/g)/2; (g/x+1/g)/2
lemma isqb (x r:ℚ) {y:ℝ} (p:0<x) (h:x≤y) : (√y)⁻¹≤ isq x r := by
  rify at p
  --> p : 0 < ↑x
  have t (g:ℝ) (q:0<g) : (√(x:ℝ))⁻¹≤(g/x+1/g)/2 := by
    have s := Real.sqrt_pos.2 p
    --> s : 0 < √↑x
    conv_rhs => rw [←Real.sq_sqrt p.le]
    --> ⊢ (√↑x)⁻¹ ≤ (g / √↑x ^ 2 + 1 / g) / 2
    field_simp; /-> ⊢ √↑x * g * 2 ≤ g ^ 2 + √↑x ^ 2 -/ nlinarith [sq_nonneg (g-√(x:ℝ))]
  refine (inv_anti₀ (Real.sqrt_pos.2 p) (Real.sqrt_le_sqrt h)).trans ?_
  --> ⊢ (√↑x)⁻¹ ≤ ↑(isq x r)
  simp only [isq]; push_cast; /-> ⊢ (√↑x)⁻¹ ≤ ((|↑r| * 0.7 + 11 + |↑x| / (|↑r| * 0.7 + 11)) / 2 / ↑x + 1 / ((|↑r| * 0.7 + 11 + |↑x| / (|↑r| * 0.7 + 11)) / 2)) / 2 -/ exact t _ (by positivity)
def cU (a b u v:ℚ) : Bool :=
  let q:=UU (0.262*a-0.0013); let A:=isq (u^2+225-30*b) u; let B:=isq (u^2+225+30*a) u
  decide (0≤u ∧ 0<u^2+225-30*b ∧ 0<u^2+225+30*a ∧ 13*(B+q*max 0 (A-B))-13/(max v 2+11)+1/4/max u 2≤0.173)
lemma okU : box cU 28 0 6 0 80=true := by decide +kernel
lemma numU {z θ r:ℝ} (l:0≤z) (u:z≤6) (r0:0≤r) (r1:r≤80) (h1:θ≤Real.pi/2) (h:Real.pi/2-θ≤1.572/6*(6-z)) :
    13*(Real.sin θ^2*(√(r^2+225+30*z))⁻¹+Real.cos θ^2*(√(r^2+225-30*z))⁻¹)-13/(max r 2+11)+1/4/max r 2≤0.173 := by
  refine boxs z r (fun a b u v e A B C D=>?_) _ _ _ _ _ okU (by simpa) (by simpa) (by simpa) (by simpa)
  --> a b u v : ℚ;  e : cU a b u v = true;  A : ↑a ≤ z;  B : z ≤ ↑b;  C : ↑u ≤ r;  D : r ≤ ↑v
  obtain ⟨u0,a0,b0,e⟩ := of_decide_eq_true e
  --> u0 : 0 ≤ u;  a0 : 0 < u ^ 2 + 225 - 30 * b;  b0 : 0 < u ^ 2 + 225 + 30 * a
  --> e : 13 * (isq (u ^ 2 + 225 + 30 * a) u + UU (0.262 * a - 13e-4) * max 0 (isq (u ^ 2 + 225 - 30 * b) u - isq (u ^ 2 + 225 + 30 * a) u)) - 13 / (max v 2 + 11) + 1 / 4 / max u 2 ≤ 0.173
  have q := UUb (0.262*a-0.0013) (by push_cast; linarith [Real.pi_gt_d4]) h1
  --> q : Real.cos θ ^ 2 ≤ ↑(UU (0.262 * a - 13e-4))
  have e := (Rat.cast_le (K:=ℝ)).2 e
  --> e : ↑(… + 1 / 4 / max u 2) ≤ ↑0.173
  push_cast at e; rify at u0
  --> e : 13 * (↑(isq (u ^ 2 + 225 + 30 * a) u) + ↑(UU (0.262 * a - 13e-4)) * max 0 (↑(isq (u ^ 2 + 225 - 30 * b) u) - ↑(isq (u ^ 2 + 225 + 30 * a) u))) - 13 / (max (↑v) 2 + 11) + 1 / 4 / max (↑u) 2 ≤ 0.173
  --> u0 : 0 ≤ ↑u
  have := pow_le_pow_left₀ u0 C 2
  --> this : ↑u ^ 2 ≤ r ^ 2
  have x := isqb _ u (y:=r^2+225-30*z) a0 (by push_cast; /-> ⊢ ↑u ^ 2 + 225 - 30 * ↑b ≤ r ^ 2 + 225 - 30 * z -/ linarith)
  --> x : (√(r ^ 2 + 225 - 30 * z))⁻¹ ≤ ↑(isq (u ^ 2 + 225 - 30 * b) u)
  have y := isqb _ u (y:=r^2+225+30*z) b0 (by push_cast; /-> ⊢ ↑u ^ 2 + 225 + 30 * ↑a ≤ r ^ 2 + 225 + 30 * z -/ linarith)
  --> y : (√(r ^ 2 + 225 + 30 * z))⁻¹ ≤ ↑(isq (u ^ 2 + 225 + 30 * a) u)
  refine le_trans (add_le_add (sub_le_sub ?_ (by gcongr)) (by gcongr)) e
  --> ⊢ … ≤ 13 * (↑(isq (u ^ 2 + 225 + 30 * a) u) + ↑(UU (0.262 * a - 13e-4)) * max 0 (↑(isq (u ^ 2 + 225 - 30 * b) u) - ↑(isq (u ^ 2 + 225 + 30 * a) u)))
  grw [x,y,←q,←le_max_right (0:ℝ)]
  --> ⊢ 13 * (Real.sin θ ^ 2 * ↑(isq (u ^ 2 + 225 + 30 * a) u) + Real.cos θ ^ 2 * ↑(isq (u ^ 2 + 225 - 30 * b) u)) ≤ 13 * (↑(isq (u ^ 2 + 225 + 30 * a) u) + Real.cos θ ^ 2 * …)
  rw [Real.sin_sq]; /-> ⊢ 13 * ((1 - Real.cos θ ^ 2) * ↑(isq (u ^ 2 + 225 + 30 * a) u) + …) ≤ … -/ linarith
lemma cauchy {ι} [Fintype ι] (a r:ι→ℝ) (p:∀i,0<r i) : 0≤∑ i,∑ j,a i*a j*(r i+r j)⁻¹ := by
  have n (i j) : -(r i+r j)<0 := by linarith [p i,p j]
  have h (i j) := (integrableOn_exp_mul_Ioi (n i j) 0).const_mul (a i*a j)
  --> h : ∀ (i j : ι), Integrable (fun x => a i * a j * Real.exp (-(r i + r j) * x)) (volume.restrict (Set.Ioi 0))
  have t : 0≤∫ t in Set.Ioi (0:ℝ),∑ i,∑ j,a i*a j*Real.exp (-(r i+r j)*t) := integral_nonneg fun t=>by
    --> t : ℝ  ⊢ 0 t ≤ ∑ i, ∑ j, a i * a j * Real.exp (-(r i + r j) * t)
    refine (mul_self_nonneg (∑ i,a i*Real.exp (-r i*t))).trans_eq ?_
    --> ⊢ (∑ i, a i * Real.exp (-r i * t)) * ∑ i, a i * Real.exp (-r i * t) = …
    rw [Finset.sum_mul_sum]; refine Finset.sum_congr rfl fun i _=>Finset.sum_congr rfl fun j _=>?_
    --> i : ι;  x✝¹ : i ∈ Finset.univ;  j : ι;  x✝ : j ∈ Finset.univ
    --> ⊢ a i * Real.exp (-r i * t) * (a j * Real.exp (-r j * t)) = a i * a j * Real.exp (-(r i + r j) * t)
    rw [neg_add,add_mul,Real.exp_add]; /-> ⊢ … = a i * a j * (Real.exp (-r i * t) * Real.exp (-r j * t)) -/ ring
  rw [integral_finset_sum _ fun i _=>integrable_finset_sum _ fun j _=>h i j] at t
  --> t : 0 ≤ ∑ i, ∫ (a_1 : ℝ) in Set.Ioi 0, ∑ i_1, a i * a i_1 * Real.exp (-(r i + r i_1) * a_1)
  refine t.trans_eq (Finset.sum_congr rfl fun i _=>?_)
  --> i : ι;  x✝ : i ∈ Finset.univ
  --> ⊢ ∫ (a_1 : ℝ) in Set.Ioi 0, ∑ i_1, a i * a i_1 * Real.exp (-(r i + r i_1) * a_1) = ∑ j, a i * a j * (r i + r j)⁻¹
  rw [integral_finset_sum _ fun j _=>h i j]; refine Finset.sum_congr rfl fun j _=>?_
  --> j : ι;  x✝ : j ∈ Finset.univ
  --> ⊢ ∫ (a_1 : ℝ) in Set.Ioi 0, a i * a j * Real.exp (-(r i + r j) * a_1) = a i * a j * (r i + r j)⁻¹
  rw [integral_const_mul,integral_exp_mul_Ioi (n i j),neg_div_neg_eq]; /-> ⊢ a i * a j * (Real.exp (-(r i + r j) * 0) / (r i + r j)) = a i * a j * (r i + r j)⁻¹ -/ simp
lemma geo (x:Space) (a:ℝ) : let r:=‖x-!₂[a,0,0]‖; K x !₂[a,0,15]=(√(r^2+225-30*x 2))⁻¹ ∧ J x !₂[a,0,15]=(√(r^2+225+30*x 2))⁻¹ ∧ x 2≤r := by
  refine ⟨?_,?_,by simpa using (le_abs_self _).trans (Kz x !₂[a,0,0])⟩
  --> ⊢ K x !₂[a, 0, 15] = (√(‖x - !₂[a, 0, 0]‖ ^ 2 + 225 - 30 * x.ofLp 2))⁻¹
  all_goals simp only [K,J,nm]; rw [Real.sq_sqrt (by positivity)]; congr 2; simp [mir]; ring
lemma Cnb : 2.8074≤Cn ∧ Cn≤2.8076 := by
  have t (a b l u:ℝ) (h:0<l ∧ 0<u ∧ l^2≤(a-b)^2+900 ∧ (a-b)^2+900≤u^2) : u⁻¹≤J !₂[a,0,15] !₂[b,0,15] ∧ J !₂[a,0,15] !₂[b,0,15]≤l⁻¹ := by
    have : J !₂[a,0,15] !₂[b,0,15]=(√((a-b)^2+900))⁻¹ := by simp [J,nm,mir]; /-> ⊢ √((a - b) ^ 2 + (15 + 15) ^ 2) = √((a - b) ^ 2 + 900) -/ norm_num
    rw [this]; /-> ⊢ u⁻¹ ≤ (√((a - b) ^ 2 + 900))⁻¹ ∧ (√((a - b) ^ 2 + 900))⁻¹ ≤ l⁻¹ -/ exact ⟨inv_anti₀ (by positivity) (Real.sqrt_le_iff.2 ⟨h.2.1.le,h.2.2.2⟩),inv_anti₀ h.1 (Real.le_sqrt_of_sq_le h.2.2.1)⟩
  have d (a) := t a a 30 30 (by norm_num)
  --> d : ∀ (a : ℝ), 30⁻¹ ≤ J !₂[a, 0, 15] !₂[a, 0, 15] ∧ J !₂[a, 0, 15] !₂[a, 0, 15] ≤ 30⁻¹
  have d (a) := le_antisymm (d a).2 (d a).1
  --> d : ∀ (a : ℝ), J !₂[a, 0, 15] !₂[a, 0, 15] = 30⁻¹
  have a := t 1.533 (-1.27) 30.13 30.131 (by norm_num)
  --> a : 30.131⁻¹ ≤ J !₂[1.533, 0, 15] !₂[-1.27, 0, 15] ∧ J !₂[1.533, 0, 15] !₂[-1.27, 0, 15] ≤ 30.13⁻¹
  have b := t 1.533 4.026 30.103 30.104 (by norm_num)
  --> b : 30.104⁻¹ ≤ J !₂[1.533, 0, 15] !₂[4.026, 0, 15] ∧ J !₂[1.533, 0, 15] !₂[4.026, 0, 15] ≤ 30.103⁻¹
  have c := t 4.026 (-1.27) 30.463 30.465 (by norm_num)
  --> c : 30.465⁻¹ ≤ J !₂[4.026, 0, 15] !₂[-1.27, 0, 15] ∧ J !₂[4.026, 0, 15] !₂[-1.27, 0, 15] ≤ 30.463⁻¹
  have a':=a; have b':=b; have c':=c
  --> a' : 30.131⁻¹ ≤ J !₂[1.533, 0, 15] !₂[-1.27, 0, 15] ∧ J !₂[1.533, 0, 15] !₂[-1.27, 0, 15] ≤ 30.13⁻¹
  --> b' : 30.104⁻¹ ≤ J !₂[1.533, 0, 15] !₂[4.026, 0, 15] ∧ J !₂[1.533, 0, 15] !₂[4.026, 0, 15] ≤ 30.103⁻¹
  --> c' : 30.465⁻¹ ≤ J !₂[4.026, 0, 15] !₂[-1.27, 0, 15] ∧ J !₂[4.026, 0, 15] !₂[-1.27, 0, 15] ≤ 30.463⁻¹
  rw [Js] at a' b' c'
  --> a' : 30.131⁻¹ ≤ J !₂[-1.27, 0, 15] !₂[1.533, 0, 15] ∧ J !₂[-1.27, 0, 15] !₂[1.533, 0, 15] ≤ 30.13⁻¹
  --> b' : 30.104⁻¹ ≤ J !₂[4.026, 0, 15] !₂[1.533, 0, 15] ∧ J !₂[4.026, 0, 15] !₂[1.533, 0, 15] ≤ 30.103⁻¹
  --> c' : 30.465⁻¹ ≤ J !₂[-1.27, 0, 15] !₂[4.026, 0, 15] ∧ J !₂[-1.27, 0, 15] !₂[4.026, 0, 15] ≤ 30.463⁻¹
  simp only [Cn,Nu,d]; casesm* _∧_; constructor <;> linarith
lemma pairU (x:X) (inj:∀i j,i≠j→x i≠x j) (p:I→ℝ) (p0:∀i,0 ≤ p i) (p1:∀i,p i ≤ 1) (u:∀i,p i≠0→0<x i 2) (a:ℝ) (R:I→ℝ) (r0:∀i,0<R i) (r:∀i,‖x i-!₂[a,0,0]‖ ≤ R i) :
    ∑ i,∑ j,(if i=j then p i else p i*p j)*(K (x i) (x j)-J (x i) (x j)) ≤ ∑ i,∑ j,K (x i) (x j)+169/22-26*∑ i,(R i+11)⁻¹+1/2*∑ i,(R i)⁻¹ := by
  have c := cauchy (fun i:Option I=>i.elim (-13) fun _=>1) (fun i=>i.elim 11 R) (by rintro (_|i) <;> simp [r0])
  --> c : 0 ≤ ∑ i, ∑ j, ((i.elim (-13) fun x => 1) * j.elim (-13) fun x => 1) * (i.elim 11 R + j.elim 11 R)⁻¹
  simp only [Fintype.sum_option,Option.elim,one_mul,mul_one,Finset.sum_add_distrib,←Finset.mul_sum,add_comm (11:ℝ)] at c
  --> c : 0 ≤ -13 * -13 * (11 + 11)⁻¹ + -13 * ∑ i, (R i + 11)⁻¹ + (-13 * ∑ x, (R x + 11)⁻¹ + ∑ x, ∑ x_1, (R x + R x_1)⁻¹)
  have B (i j) : (if i=j then p i else p i*p j)*(K (x i) (x j)-J (x i) (x j))+(R i+R j)⁻¹ ≤ K (x i) (x j)+if i=j then 1/2*(R i)⁻¹ else 0 := by
    split_ifs with e
    --> e : i = j  ⊢ p i * (K (x i) (x j) - J (x i) (x j)) + (R i + R j)⁻¹ ≤ K (x i) (x j) + 1 / 2 * (R i)⁻¹
    · subst e; rw [←two_mul,mul_inv,show K (x i) (x i)=0 by simp [K]]; /-> ⊢ p i * (0 - J (x i) (x i)) + 2⁻¹ * (R i)⁻¹ ≤ 0 + 1 / 2 * (R i)⁻¹ -/ linarith [mul_nonneg (p0 i) (J0 (x i) (x i))]
    --> e : ¬i = j  ⊢ p i * p j * (K (x i) (x j) - J (x i) (x j)) + (R i + R j)⁻¹ ≤ K (x i) (x j) + 0
    have t (y:Space) (h:‖y-!₂[a,0,0]‖ ≤ R j) : ‖x i-y‖ ≤ R i+R j := by
      have := dist_triangle_right (x i) y !₂[a,0,0]; simp only [dist_eq_norm] at this; /-> this : ‖x i - y‖ ≤ ‖x i - !₂[a, 0, 0]‖ + ‖y - !₂[a, 0, 0]‖ -/ linarith [r i]
    have k : (R i+R j)⁻¹ ≤ K (x i) (x j) := inv_anti₀ (norm_pos_iff.2 (sub_ne_zero.2 (inj i j e))) (t _ (r j))
    by_cases z:p i*p j=0
    --> z : p i * p j = 0
    · simpa [z] using k
    --> z : ¬p i * p j = 0
    have l : (R i+R j)⁻¹ ≤ J (x i) (x j) := inv_anti₀ (by linarith [Jz (x i) (x j),u i (left_ne_zero_of_mul z),u j (right_ne_zero_of_mul z)]) (t _ (by simpa [nm,mir] using r j))
    nlinarith only [k,l,mul_nonneg (p0 i) (p0 j),mul_le_one₀ (p1 i) (p0 j) (p1 j)]
  have b := Finset.sum_le_sum (s:=.univ) fun i _=>Finset.sum_le_sum (s:=.univ) fun j _=>B i j
  --> b : ∑ i, ∑ i_1, ((if i = i_1 then p i else p i * p i_1) * (K (x i) (x i_1) - J (x i) (x i_1)) + (R i + R i_1)⁻¹) ≤ ∑ i, ∑ i_1, (K (x i) (x i_1) + if i = i_1 then 1 / 2 * (R i)⁻¹ else 0)
  simp only [Finset.sum_add_distrib,Finset.sum_ite_eq,Finset.mem_univ,if_true,←Finset.mul_sum] at b
  --> b : ∑ x_1, ∑ x_2, (if x_1 = x_2 then p x_1 else p x_1 * p x_2) * (K (x x_1) (x x_2) - J (x x_1) (x x_2)) + ∑ x, ∑ x_1, (R x + R x_1)⁻¹ ≤ ∑ x_1, ∑ x_2, K (x x_1) (x x_2) + 1 / 2 * ∑ i, (R i)⁻¹
  linarith
lemma nz {θ s x} {t:ℝ} (h:FF θ s x*t≠0) (i) : tr (s i) (θ (x i 2))≠0 := Finset.prod_ne_zero_iff.1 (left_ne_zero_of_mul h) i (Finset.mem_univ i)
lemma upper {E} (P:Posi 1 (V 1 E 1)) : Posi 0 (V 0 (E-3.729) 1) := by
  intro f h pa _
  --> f : X → ℝ;  h : Good f;  pa : Pauli 7 f;  a✝ : 0 ≠ 0 → ∀ (i : I), Up f i
  --> ⊢ 0 ≤ ∫ (x : X), den 1 (V 0 (E - 3.729) 1) f x
  obtain ⟨θ,t,d,t0,t1,tb⟩ := ramp 6 (by norm_num)
  --> θ : ℝ → ℝ;  t : ContDiff ℝ (↑⊤) θ;  d : ∀ (z : ℝ), deriv θ z ^ 2 ≤ (1.572 / 6) ^ 2
  --> t0 : ∀ z ≤ 6 / 10000, θ z = 0;  t1 : ∀ (z : ℝ), 6 ≤ z → θ z = Real.pi / 2
  --> tb : ∀ (z : ℝ), 0 ≤ z → z ≤ 6 → 0 ≤ θ z ∧ θ z ≤ Real.pi / 2 ∧ θ z ≤ 1.572 / 6 * z ∧ Real.pi / 2 - θ z ≤ 1.572 / 6 * (6 - z)
  have pos (z) (n:Real.sin (θ z)≠0) : 0<z := by by_contra! k; /-> k : z ≤ 0  ⊢ False -/ simp [t0 z (by linarith)] at n
  have one (y:Space) (a:ℝ) : 13*(Real.sin (θ (y 2))^2*J y !₂[a,0,15]+Real.cos (θ (y 2))^2*K y !₂[a,0,15])-13/(max ‖y-!₂[a,0,0]‖ 2+11)+1/4/max ‖y-!₂[a,0,0]‖ 2 ≤ 0.173 := by
    rw [(geo y a).1,(geo y a).2.1]
    --> ⊢ 13 * (Real.sin (θ (y.ofLp 2)) ^ 2 * (√(‖y - !₂[a, 0, 0]‖ ^ 2 + 225 + 30 * y.ofLp 2))⁻¹ + Real.cos (θ (y.ofLp 2)) ^ 2 * (√(‖y - !₂[a, 0, 0]‖ ^ 2 + 225 - 30 * y.ofLp 2))⁻¹) - 13 / (max ‖y - !₂[a, 0, 0]‖ 2 + 11) + 1 / 4 / max ‖y - !₂[a, 0, 0]‖ 2 ≤ 0.173
    have r0 := norm_nonneg (y-!₂[a,0,0])
    --> r0 : 0 ≤ ‖y - !₂[a, 0, 0]‖
    generalize ‖y-!₂[a,0,0]‖=r at *; generalize y 2=z
    --> r : ℝ;  r0 : 0 ≤ r;  z : ℝ
    --> ⊢ 13 * (Real.sin (θ z) ^ 2 * (√(r ^ 2 + 225 + 30 * z))⁻¹ + Real.cos (θ z) ^ 2 * (√(r ^ 2 + 225 - 30 * z))⁻¹) - 13 / (max r 2 + 11) + 1 / 4 / max r 2 ≤ 0.173
    have A (z:ℝ) (l:0 ≤ z) (u:z ≤ 6) : 13*(Real.sin (θ z)^2*(√(r^2+225+30*z))⁻¹+Real.cos (θ z)^2*(√(r^2+225-30*z))⁻¹)-13/(max r 2+11)+1/4/max r 2 ≤ 0.173 := by
      rcases le_total r 80 with k|k
      --> k : r ≤ 80
      · exact numU l u r0 k (tb z l u).2.1 (tb z l u).2.2.2
      --> k : 80 ≤ r
      calc _  ≤  13*(Real.sin (θ z)^2*80⁻¹+Real.cos (θ z)^2*80⁻¹)-0+1/4/80 := by
            gcongr <;> first | positivity | exact le_max_of_le_left k | exact Real.le_sqrt_of_sq_le (by nlinarith)
        _  ≤  _ := by linarith [Real.sin_sq (θ z)]
    rcases le_total z 0 with l|l
    --> l : z ≤ 0
    · refine le_trans ?_ (A 0 le_rfl (by norm_num))
      --> ⊢ … ≤ 13 * (Real.sin (θ 0) ^ 2 * (√(r ^ 2 + 225 + 30 * 0))⁻¹ + Real.cos (θ 0) ^ 2 * (√(r ^ 2 + 225 - 30 * 0))⁻¹) - 13 / (max r 2 + 11) + 1 / 4 / max r 2
      simp [t0 z (by linarith),t0 0 (by norm_num)]; gcongr ((√?_)⁻¹); /-> ⊢ r ^ 2 + 225 ≤ r ^ 2 + 225 - 30 * z -/ linarith
    --> l : 0 ≤ z
    rcases le_total z 6 with u|u
    --> u : z ≤ 6
    · exact A z l u
    --> u : 6 ≤ z
    refine le_trans ?_ (A 6 (by norm_num) le_rfl)
    --> ⊢ … ≤ 13 * (Real.sin (θ 6) ^ 2 * (√(r ^ 2 + 225 + 30 * 6))⁻¹ + Real.cos (θ 6) ^ 2 * (√(r ^ 2 + 225 - 30 * 6))⁻¹) - 13 / (max r 2 + 11) + 1 / 4 / max r 2
    simp [t1 z u,t1 6 le_rfl]; /-> ⊢ (√(r ^ 2 + 225 + 30 * z))⁻¹ ≤ (√(r ^ 2 + 225 + 30 * 6))⁻¹ -/ gcongr
  refine ims t d h (iV h _ _ _ (by simp)) (fun s=>V 1 E (w s)) (fun s=>?_) fun x inj _=>?_
  --> s : I → Bool
  --> ⊢ In (fun x => FF θ s x * f x) (V 1 E (w s)) ∧ 0 ≤ ∫ (x : X), den 1 (V 1 E (w s)) (fun x => FF θ s x * f x) x
  · have g := gF t h s
    --> g : Good fun x => FF θ s x * f x
    have u (_:(1:ℝ)≠0) (i) (e:w s i≠0) : Up (fun x=>FF θ s x*f x) i := fun x n=>pos _ (by
      --> x✝ : 1 ≠ 0;  i : I;  e : w s i ≠ 0;  x : X;  n : (fun x => FF θ s x * f x) x ≠ 0
      --> ⊢ Real.sin (θ ((x i).ofLp 2)) ≠ 0
      have : s i=true := by simpa [w] using e
      simpa [tr,this] using nz n i)
    have v := iV g 1 E _ u
    --> v : In (fun x => FF θ s x * f x) (V 1 E (w s))
    refine ⟨v,(remove (.inr rfl) P g (aF θ s pa) u).trans (integral_mono (g.den v _) (g.den v _) fun x=>?_)⟩
    --> x : X
    --> ⊢ den (w s) (V 1 E (w s)) (fun x => FF θ s x * f x) x ≤ den 1 (V 1 E (w s)) (fun x => FF θ s x * f x) x
    unfold den; gcongr with i; unfold w; /-> i : I;  a✝ : i ∈ Finset.univ  ⊢ (if s i = true then 1 else 0) ≤ 1 i -/ split_ifs <;> simp
  --> x : X;  inj : ∀ (i j : I), i ≠ j → x i ≠ x j;  x✝ : f x ≠ 0
  --> ⊢ ∑ s, FF θ s x ^ 2 * V 1 E (w s) x + 13 * (1.572 / 6) ^ 2 / 2 ≤ V 0 (E - 3.729) 1 x
  rw [mV]
  --> ⊢ VE 1 E (fun i => Real.sin (θ ((x i).ofLp 2)) ^ 2) x + 13 * (1.572 / 6) ^ 2 / 2 ≤ V 0 (E - 3.729) 1 x
  have B (a:ℝ) := pairU x inj (fun i=>Real.sin (θ (x i 2))^2) (fun _=>sq_nonneg _) (fun _=>Real.sin_sq_le_one _) (fun i n=>pos _ (by simpa using n)) a (fun i=>max ‖x i-!₂[a,0,0]‖ 2) (fun _=>by positivity) fun _=>le_max_left _ _
  --> B : ∀ (a : ℝ), ∑ i, ∑ j, (if i = j then Real.sin (θ ((x i).ofLp 2)) ^ 2 else Real.sin (θ ((x i).ofLp 2)) ^ 2 * Real.sin (θ ((x j).ofLp 2)) ^ 2) * (K (x i) (x j) - J (x i) (x j)) ≤ ∑ i, ∑ j, K (x i) (x j) + 169 / 22 - 26 * ∑ i, (max ‖x i - !₂[a, 0, 0]‖ 2 + 11)⁻¹ + 1 / 2 * ∑ i, (max ‖x i - !₂[a, 0, 0]‖ 2)⁻¹
  let G (a:ℝ) (i:I) := 13*(max ‖x i-!₂[a,0,0]‖ 2+11)⁻¹-1/4*(max ‖x i-!₂[a,0,0]‖ 2)⁻¹
  have A (i) : Real.sin (θ (x i 2))^2*(Nu (J (x i))-Nu (K (x i)))+Nu (K (x i)) ≤ 0.173+4/13*G 1.533 i+8/13*G (-1.27) i+1/13*G 4.026 i := by
    have o := one (x i)
    --> o : ∀ (a : ℝ), 13 * (Real.sin (θ ((x i).ofLp 2)) ^ 2 * J (x i) !₂[a, 0, 15] + Real.cos (θ ((x i).ofLp 2)) ^ 2 * K (x i) !₂[a, 0, 15]) - 13 / (max ‖x i - !₂[a, 0, 0]‖ 2 + 11) + 1 / 4 / max ‖x i - !₂[a, 0, 0]‖ 2 ≤ 0.173
    simp only [Real.cos_sq',div_eq_mul_inv] at o
    --> o : ∀ (a : ℝ), 13 * (… + (1 - Real.sin (θ ((x i).ofLp 2)) ^ 2) * K (x i) !₂[a, 0, 15]) - 13 * (max ‖x i - !₂[a, 0, 0]‖ 2 + 11)⁻¹ + 1 * 4⁻¹ * (max ‖x i - !₂[a, 0, 0]‖ 2)⁻¹ ≤ 0.173
    simp only [Nu,G]; linarith only [o 1.533,o (-1.27),o 4.026]
  have A := Finset.sum_le_sum (s:=.univ) fun i _=>A i
  --> A : ∑ i, (… + Nu (K (x i))) ≤ ∑ i, (… + 1 / 13 * G 4.026 i)
  simp only [G,Finset.sum_add_distrib,←Finset.mul_sum,Finset.sum_sub_distrib] at A
  simp only [Finset.sum_add_distrib,Finset.sum_const,Finset.card_univ,Fintype.card_fin,nsmul_eq_mul,Nat.cast_ofNat] at A
  simp only [VE,V,VV,Pi.one_apply,one_mul,zero_mul,sub_zero,zero_sub,Finset.sum_neg_distrib]
  linarith only [A,B 1.533,B (-1.27),B 4.026,Cnb.1]
lemma dip (y:Space) (a q:ℝ) (l:0<y 2) (u:y 2 ≤ 12) (q0:0 ≤ q) : q*K y !₂[a,0,15]-J y !₂[a,0,15] ≤ max 0 (q/(15-y 2)-1/(15+y 2)) := by
  obtain ⟨e,f,g⟩ := geo y a
  --> e : K y !₂[a, 0, 15] = (√(‖y - !₂[a, 0, 0]‖ ^ 2 + 225 - 30 * y.ofLp 2))⁻¹
  --> f : J y !₂[a, 0, 15] = (√(‖y - !₂[a, 0, 0]‖ ^ 2 + 225 + 30 * y.ofLp 2))⁻¹
  --> g : y.ofLp 2 ≤ ‖y - !₂[a, 0, 0]‖
  rw [e,f]; clear e f
  --> ⊢ q * (√(‖y - !₂[a, 0, 0]‖ ^ 2 + 225 - 30 * y.ofLp 2))⁻¹ - (√(‖y - !₂[a, 0, 0]‖ ^ 2 + 225 + 30 * y.ofLp 2))⁻¹ ≤ …
  generalize ‖y-!₂[a,0,0]‖=r at *; generalize y 2=z at *
  --> r z : ℝ;  l : 0 < z;  u : z ≤ 12;  g : z ≤ r
  --> ⊢ q * (√(r ^ 2 + 225 - 30 * z))⁻¹ - (√(r ^ 2 + 225 + 30 * z))⁻¹ ≤ max 0 (q / (15 - z) - 1 / (15 + z))
  have m : 0<15-z := by linarith
  have rz : z^2 ≤ r^2 := by gcongr
  have A : 15-z ≤ √(r^2+225-30*z) := Real.le_sqrt_of_sq_le (by linarith)
  have A0 := m.trans_le A
  --> A0 : 0 < √(r ^ 2 + 225 - 30 * z)
  have B : (15-z)/(15+z)*(√(r^2+225-30*z))⁻¹ ≤ (√(r^2+225+30*z))⁻¹ := by
    rw [←div_eq_mul_inv,div_div,←one_div,div_le_div_iff₀ (by positivity) (by positivity),one_mul]
    --> ⊢ (15 - z) * √(r ^ 2 + 225 + 30 * z) ≤ (15 + z) * √(r ^ 2 + 225 - 30 * z)
    apply le_of_sq_le_sq _ (by positivity)
    --> ⊢ ((15 - z) * √(r ^ 2 + 225 + 30 * z)) ^ 2 ≤ ((15 + z) * √(r ^ 2 + 225 - 30 * z)) ^ 2
    rw [mul_pow,mul_pow,Real.sq_sqrt (by positivity),Real.sq_sqrt (Real.sqrt_pos.1 A0).le]; /-> ⊢ (15 - z) ^ 2 * (r ^ 2 + 225 + 30 * z) ≤ (15 + z) ^ 2 * (r ^ 2 + 225 - 30 * z) -/ nlinarith only [rz,l]
  generalize √(r^2+225-30*z)=s at *
  --> s : ℝ;  A : 15 - z ≤ s;  A0 : 0 < s;  B : (15 - z) / (15 + z) * s⁻¹ ≤ (√(r ^ 2 + 225 + 30 * z))⁻¹
  --> ⊢ q * s⁻¹ - (√(r ^ 2 + 225 + 30 * z))⁻¹ ≤ max 0 (q / (15 - z) - 1 / (15 + z))
  calc _  ≤  q*s⁻¹-(15-z)/(15+z)*s⁻¹ := by linarith
    _ = (q/(15-z)-1/(15+z))*((15-z)/s) := by field_simp
    _  ≤  max 0 (q/(15-z)-1/(15+z))*1 := mul_le_mul (le_max_right _ _) ((div_le_one A0).2 A) (by positivity) (le_max_left _ _)
    _ = _ := mul_one _
lemma pairL (x:X) (inj:∀i j,i≠j→x i≠x j) (p:I→ℝ) (p0:∀i,0 ≤ p i) (p1:∀i,p i ≤ 1) (u:∀i,0<x i 2) (i j) :
    (if i=j then p i else p i*p j)*K (x i) (x j) ≤ (K (x i) (x j)-J (x i) (x j))+p i^2/4/x i 2+p j^2/4/x j 2+if i=j then (1-p i^2)/2/x i 2 else 0 := by
  have a:=u i; have b:=u j
  --> a : 0 < (x i).ofLp 2;  b : 0 < (x j).ofLp 2
  have c : J (x i) (x j) ≤ (x i 2+x j 2)⁻¹ := inv_anti₀ (by positivity) (Jz _ _)
  split_ifs with e
  --> e : i = j  ⊢ p i * K (x i) (x j) ≤ … + (1 - p i ^ 2) / 2 / (x i).ofLp 2
  · subst e; rw [←two_mul,mul_inv] at c; rw [show K (x i) (x i)=0 by simp [K]]; /-> b : 0 < (x i).ofLp 2;  c : J (x i) (x i) ≤ 2⁻¹ * ((x i).ofLp 2)⁻¹  ⊢ p i * 0 ≤ 0 - J (x i) (x i) + p i ^ 2 / 4 / (x i).ofLp 2 + p i ^ 2 / 4 / (x i).ofLp 2 + (1 - p i ^ 2) / 2 / (x i).ofLp 2 -/ linear_combination c
  --> e : ¬i = j  ⊢ p i * p j * K (x i) (x j) ≤ … + 0
  have k : J (x i) (x j) ≤ K (x i) (x j) := inv_anti₀ (norm_pos_iff.2 (sub_ne_zero.2 (inj i j e))) (by
    --> ⊢ ‖x i - x j‖ ≤ ‖x i - mir (x j)‖
    rw [nm,nm]; apply Real.sqrt_le_sqrt; simp [mir]; /-> ⊢ ((x i).ofLp 2 - (x j).ofLp 2) ^ 2 ≤ ((x i).ofLp 2 + (x j).ofLp 2) ^ 2 -/ nlinarith)
  have : p i*p j*(x i 2+x j 2)⁻¹ ≤ p i^2/4/x i 2+p j^2/4/x j 2 := by
    field_simp; /-> ⊢ p i * p j * (x i).ofLp 2 * (x j).ofLp 2 * 4 ≤ ((x i).ofLp 2 + (x j).ofLp 2) * (p i ^ 2 * (x j).ofLp 2 + p j ^ 2 * (x i).ofLp 2) -/ nlinarith only [sq_nonneg (p i*x j 2-p j*x i 2),mul_nonneg (mul_pos a b).le (sq_nonneg (p i-p j))]
  nlinarith only [k,c,this,mul_nonneg (p0 i) (p0 j),mul_le_one₀ (p1 i) (p0 j) (p1 j)]
lemma lower {E} (P:Posi 0 (V 0 E 1)) : Posi 1 (V 1 (E-6.735) 1) := by
  intro f h pa u
  --> f : X → ℝ;  h : Good f;  pa : Pauli 7 f;  u : 1 ≠ 0 → ∀ (i : I), Up f i
  --> ⊢ 0 ≤ ∫ (x : X), den 1 (V 1 (E - 6.735) 1) f x
  have u := u one_ne_zero
  --> u : ∀ (i : I), Up f i
  obtain ⟨θ,t,d,t0,t1,tb⟩ := ramp 12 (by norm_num)
  --> θ : ℝ → ℝ;  t : ContDiff ℝ (↑⊤) θ;  d : ∀ (z : ℝ), deriv θ z ^ 2 ≤ (1.572 / 12) ^ 2
  --> t0 : ∀ z ≤ 12 / 10000, θ z = 0;  t1 : ∀ (z : ℝ), 12 ≤ z → θ z = Real.pi / 2
  --> tb : ∀ (z : ℝ), 0 ≤ z → z ≤ 12 → 0 ≤ θ z ∧ θ z ≤ Real.pi / 2 ∧ θ z ≤ 1.572 / 12 * z ∧ Real.pi / 2 - θ z ≤ 1.572 / 12 * (12 - z)
  let H (z:ℝ) := 1/32-1/4*z⁻¹
  refine ims t d h (iV h _ _ _ fun _ i _=>u i) (fun s x=>V 0 E (w s) x+(∑ i,H (x i 2)-∑ i,w s i*H (x i 2))) (fun s=>?_) fun x inj n=>?_
  --> s : I → Bool
  --> ⊢ (In (fun x => FF θ s x * f x) fun x => V 0 E (w s) x + (∑ i, H ((x i).ofLp 2) - ∑ i, w s i * H ((x i).ofLp 2))) ∧ 0 ≤ ∫ (x : X), den 1 (fun x => V 0 E (w s) x + (∑ i, H ((x i).ofLp 2) - ∑ i, w s i * H ((x i).ofLp 2))) (fun x => FF θ s x * f x) x
  · have g := gF t h s
    --> g : Good fun x => FF θ s x * f x
    set F := fun x=>FF θ s x*f x
    --> ⊢ (In F …) ∧ 0 ≤ ∫ (x : X), den 1 … F x
    have U (i) : Up F i := fun x n=>u i x (right_ne_zero_of_mul n)
    have a (i) : In F fun x=>H (x i 2) := isub (g.k _) (imul fun _=>wall0 g (U i))
    have v := iV g 0 E (w s) (by simp)
    --> v : In F (V 0 E (w s))
    have v' := iadd v (isub (isum a) (isum fun i=>imul (c:=w s i) fun _=>a i))
    --> v' : In F fun x => V 0 E (w s) x + (∑ i, H ((x i).ofLp 2) - ∑ i, w s i * H ((x i).ofLp 2))
    have w1 (i) : 0 ≤ 1-w s i := by unfold w; /-> ⊢ 0 ≤ 1 - if s i = true then 1 else 0 -/ split_ifs <;> simp
    let Y (i x) := (1-w s i)*(D F i 2 x^2/2+H (x i 2)*F x^2)
    have b (i) : Integrable (Y i) := (((g.dd i 2).sq.i.div_const 2).add (a i)).const_mul _
    have c : 0 ≤ ∫ x,∑ i,Y i x := by
      rw [integral_finset_sum _ fun i _=>b i]
      --> ⊢ 0 ≤ ∑ i, ∫ (a : X), Y i a
      exact Finset.sum_nonneg fun i _=>(mul_nonneg (w1 i) (hardy g (U i))).trans_eq (integral_const_mul _ _).symm
    have b := integrable_finset_sum .univ fun i _=>b i
    --> b : Integrable (fun a => ∑ i, Y i a) volume
    have r := add_nonneg (remove (.inl rfl) P g (aF θ s pa) (by simp)) c
    --> r : 0 ≤ (∫ (x : X), den (w s) (V 0 E (w s)) F x) + ∫ (x : X), ∑ i, Y i x
    rw [←integral_add (g.den v _) b] at r
    --> r : 0 ≤ ∫ (a : X), den (w s) (V 0 E (w s)) F a + ∑ i, Y i a
    refine ⟨v',r.trans (integral_mono ((g.den v _).add b) (g.den v' _) fun x=>?_)⟩
    --> x : X  ⊢ den (w s) (V 0 E (w s)) F x + ∑ i, Y i x ≤ …
    have A (i) : Y i x+(w s i*∑ k,D F i k x^2)/2+w s i*H (x i 2)*F x^2 ≤ (∑ k,D F i k x^2)/2+H (x i 2)*F x^2 := by
      simp only [Y,Fin.sum_univ_three]; /-> ⊢ (1 - w s i) * (D F i 2 x ^ 2 / 2 + H ((x i).ofLp 2) * F x ^ 2) + w s i * (D F i 0 x ^ 2 + D F i 1 x ^ 2 + D F i 2 x ^ 2) / 2 + w s i * H ((x i).ofLp 2) * F x ^ 2 ≤ (D F i 0 x ^ 2 + D F i 1 x ^ 2 + D F i 2 x ^ 2) / 2 + H ((x i).ofLp 2) * F x ^ 2 -/ linarith [mul_nonneg (w1 i) (sq_nonneg (D F i 0 x)),mul_nonneg (w1 i) (sq_nonneg (D F i 1 x))]
    have A := Finset.sum_le_sum (s:=.univ) fun i _=>A i
    --> A : ∑ i, (… + w s i * H ((x i).ofLp 2) * F x ^ 2) ≤ ∑ i, ((∑ k, D F i k x ^ 2) / 2 + H ((x i).ofLp 2) * F x ^ 2)
    simp only [Finset.sum_add_distrib,←Finset.sum_div,←Finset.sum_mul] at A
    --> A : ∑ x_1, Y x_1 x + (∑ i, w s i * ∑ k, D F i k x ^ 2) / 2 + (∑ i, w s i * H ((x i).ofLp 2)) * F x ^ 2 ≤ (∑ i, ∑ k, D F i k x ^ 2) / 2 + (∑ i, H ((x i).ofLp 2)) * F x ^ 2
    simp only [den,Pi.one_apply,one_mul]; /-> ⊢ (∑ i, w s i * ∑ k, D F i k x ^ 2) / 2 + V 0 E (w s) x * F x ^ 2 + ∑ i, Y i x ≤ (∑ x_1, ∑ k, D F x_1 k x ^ 2) / 2 + (V 0 E (w s) x + (∑ x_1, H ((x x_1).ofLp 2) - ∑ x_1, w s x_1 * H ((x x_1).ofLp 2))) * F x ^ 2 -/ linarith only [A]
  --> x : X;  inj : ∀ (i j : I), i ≠ j → x i ≠ x j;  n : f x ≠ 0
  --> ⊢ ∑ s, FF θ s x ^ 2 * (V 0 E (w s) x + (∑ i, H ((x i).ofLp 2) - ∑ i, w s i * H ((x i).ofLp 2))) + 13 * (1.572 / 12) ^ 2 / 2 ≤ V 1 (E - 6.735) 1 x
  simp only [mul_add,mul_sub,Finset.sum_add_distrib,Finset.sum_sub_distrib,mV,m1,←Finset.sum_mul,m0]
  --> ⊢ VE 0 E (fun i => Real.sin (θ ((x i).ofLp 2)) ^ 2) x + (1 * ∑ x_1, H ((x x_1).ofLp 2) - ∑ x_1, Real.sin (θ ((x x_1).ofLp 2)) ^ 2 * H ((x x_1).ofLp 2)) + 13 * (1.572 / 12) ^ 2 / 2 ≤ V 1 (E - 6.735) 1 x
  let p (i) := Real.sin (θ (x i 2))^2
  have B := Finset.sum_le_sum (s:=.univ) fun i _=>Finset.sum_le_sum (s:=.univ) fun j _=>pairL x inj p (fun _=>sq_nonneg _) (fun _=>Real.sin_sq_le_one _) (fun i=>u i x n) i j
  --> B : ∑ i, ∑ i_1, (if i = i_1 then p i else p i * p i_1) * K (x i) (x i_1) ≤ ∑ i, ∑ i_1, (K (x i) (x i_1) - J (x i) (x i_1) + p i ^ 2 / 4 / (x i).ofLp 2 + p i_1 ^ 2 / 4 / (x i_1).ofLp 2 + if i = i_1 then (1 - p i ^ 2) / 2 / (x i).ofLp 2 else 0)
  have A (i) : p i* -Nu (K (x i))+H (x i 2)+13*(p i^2/4/x i 2)+1/2*((1-p i^2)/2/x i 2) ≤ p i*H (x i 2)+(Nu (J (x i))-Nu (K (x i)))+0.2935 := by
    have l := u i x n
    --> l : 0 < (x i).ofLp 2
    simp only [p,H,Nu]; generalize x i=y at l ⊢
    --> y : Space;  l : 0 < y.ofLp 2  ⊢ (long)
    rcases le_total (y 2) 12 with k|k
    --> k : y.ofLp 2 ≤ 12  ⊢ (long)
    · have o (a) := dip y a _ l k (sq_nonneg (Real.cos (θ (y 2))))
      --> o : ∀ (a : ℝ), Real.cos (θ (y.ofLp 2)) ^ 2 * K y !₂[a, 0, 15] - J y !₂[a, 0, 15] ≤ max 0 (Real.cos (θ (y.ofLp 2)) ^ 2 / (15 - y.ofLp 2) - 1 / (15 + y.ofLp 2))
      --> ⊢ (long)
      have N : (12*(Real.sin (θ (y 2))^2)^2+Real.sin (θ (y 2))^2)/4/y 2+Real.cos (θ (y 2))^2/32+13*max 0 (Real.cos (θ (y 2))^2/(15-y 2)-1/(15+y 2)) ≤ 0.2935 := by
        rcases le_total 0.0012 (y 2) with m|m
        --> m : 12e-4 ≤ y.ofLp 2
        · exact numL m k (tb _ l.le k)
        --> m : y.ofLp 2 ≤ 12e-4
        have a : (15-y 2)⁻¹ ≤ 14⁻¹ := inv_anti₀ (by norm_num) (by linarith only [m])
        have b : 16⁻¹ ≤ (15+y 2)⁻¹ := inv_anti₀ (by positivity) (by linarith only [m])
        have : max 0 ((15-y 2)⁻¹-(15+y 2)⁻¹) ≤ 0.01 := max_le (by norm_num) (by linarith only [a,b])
        simp [t0 (y 2) (by linarith only [m])]; /-> ⊢ 32⁻¹ + 13 * max 0 ((15 - y.ofLp 2)⁻¹ - (15 + y.ofLp 2)⁻¹) ≤ 0.2935 -/ linarith only [this]
      rw [Real.cos_sq'] at o N
      --> o : ∀ (a : ℝ), (1 - Real.sin (θ (y.ofLp 2)) ^ 2) * K y !₂[a, 0, 15] - J y !₂[a, 0, 15] ≤ max 0 ((1 - Real.sin (θ (y.ofLp 2)) ^ 2) / (15 - y.ofLp 2) - 1 / (15 + y.ofLp 2))
      --> N : … + (1 - Real.sin (θ (y.ofLp 2)) ^ 2) / 32 + 13 * max 0 ((1 - Real.sin (θ (y.ofLp 2)) ^ 2) / (15 - y.ofLp 2) - 1 / (15 + y.ofLp 2)) ≤ 0.2935
      --> ⊢ (long)
      linear_combination N+4*o 1.533+8*o (-1.27)+o 4.026
    --> k : 12 ≤ y.ofLp 2  ⊢ (long)
    rw [t1 _ k,Real.sin_pi_div_two]
    --> ⊢ 1 ^ 2 * -(4 * K y !₂[1.533, 0, 15] + 8 * K y !₂[-1.27, 0, 15] + K y !₂[4.026, 0, 15]) + (1 / 32 - 1 / 4 * (y.ofLp 2)⁻¹) + 13 * ((1 ^ 2) ^ 2 / 4 / y.ofLp 2) + 1 / 2 * ((1 - (1 ^ 2) ^ 2) / 2 / y.ofLp 2) ≤ 1 ^ 2 * (1 / 32 - 1 / 4 * (y.ofLp 2)⁻¹) + (4 * J y !₂[1.533, 0, 15] + 8 * J y !₂[-1.27, 0, 15] + J y !₂[4.026, 0, 15] - (4 * K y !₂[1.533, 0, 15] + 8 * K y !₂[-1.27, 0, 15] + K y !₂[4.026, 0, 15])) + 0.2935
    linear_combination 13/4*inv_anti₀ (by norm_num) k+4*J0 y !₂[1.533,0,15]+8*J0 y !₂[-1.27,0,15]+J0 y !₂[4.026,0,15]
  have A := Finset.sum_le_sum (s:=.univ) fun i _=>A i
  --> A : ∑ i, (… + …) ≤ ∑ i, (… + 0.2935)
  simp only [Finset.sum_add_distrib,Finset.sum_const,Finset.card_univ,Fintype.card_fin,nsmul_eq_mul,Nat.cast_ofNat,Finset.sum_ite_eq,Finset.mem_univ,if_true,←Finset.mul_sum,p] at A B
  --> A : ∑ x_1, Real.sin (θ ((x x_1).ofLp 2)) ^ 2 * -Nu (K (x x_1)) + ∑ x_1, H ((x x_1).ofLp 2) + 13 * ∑ i, (Real.sin (θ ((x i).ofLp 2)) ^ 2) ^ 2 / 4 / (x i).ofLp 2 + 1 / 2 * ∑ i, (1 - (Real.sin (θ ((x i).ofLp 2)) ^ 2) ^ 2) / 2 / (x i).ofLp 2 ≤ ∑ x_1, Real.sin (θ ((x x_1).ofLp 2)) ^ 2 * H ((x x_1).ofLp 2) + ∑ x_1, (Nu (J (x x_1)) - Nu (K (x x_1))) + 13 * 0.2935
  simp only [VE,V,VV,Pi.one_apply,one_mul,zero_mul,sub_zero,zero_sub]
  linarith only [A,B,Cnb.2]
lemma Veq (κ E x) : V κ E 1 x=coulomb nuclei x+nuclearRepulsion nuclei+κ*imageEnergy nuclei x-E := by
  have a : ∑ i,∑ j,K (x i) (x j)=2*∑ i,∑ j∈Finset.Iio i,K (x i) (x j) := by
    have e (i j:I) : K (x i) (x j)=(if j∈Finset.Iio i then K (x i) (x j) else 0)+(if i∈Finset.Iio j then K (x j) (x i) else 0) := by
      rcases lt_trichotomy i j with h|h|h
      --> h : i < j
      · simp [h,h.not_gt,Ks]
      --> h : i = j
      · simp [h,K]
      --> h : j < i
      · simp [h,h.not_gt]
    rw [Finset.sum_congr rfl fun i _=>Finset.sum_congr rfl fun j _=>e i j]
    --> ⊢ ∑ i, ∑ j, ((if j ∈ Finset.Iio i then K (x i) (x j) else 0) + if i ∈ Finset.Iio j then K (x j) (x i) else 0) = 2 * ∑ i, ∑ j < i, K (x i) (x j)
    simp only [Finset.sum_add_distrib]; rw [two_mul]; /-> ⊢ ((∑ x_1, ∑ x_2, if x_2 ∈ Finset.Iio x_1 then K (x x_1) (x x_2) else 0) + ∑ x_1, ∑ x_2, if x_1 ∈ Finset.Iio x_2 then K (x x_2) (x x_1) else 0) = ∑ i, ∑ j < i, K (x i) (x j) + ∑ i, ∑ j < i, K (x i) (x j) -/ refine congrArg₂ _ ?_ (Finset.sum_comm.trans ?_) <;> simp only [Fintype.sum_ite_mem]
  have b : coulomb nuclei x=∑ i,(∑ j∈Finset.Iio i,K (x i) (x j)-Nu (K (x i))) := by
    refine Finset.sum_congr rfl fun i _=>?_
    --> i : Fin 13;  x✝ : i ∈ Finset.univ
    --> ⊢ ∑ j < i, 1 / ‖x i - x j‖ - (List.map (fun n => n.1 / ‖x i - n.2‖) nuclei).sum = ∑ j < i, K (x i) (x j) - Nu (K (x i))
    simp [nuclei,Nu,K,div_eq_mul_inv,add_assoc]
  have e (q:ℝ) (a b:Space) : q/‖a-!₂[b 0,b 1,-b 2]‖=q*J a b := rfl
  have s (a i) := Js a (x i)
  --> s : ∀ (a : Space) (i : I), J a (x i) = J (x i) a
  have c : imageEnergy nuclei x= -Cn+∑ i,Nu (J (x i))-1/2*∑ i,∑ j,J (x i) (x j) := by
    simp only [imageEnergy,e]
    --> ⊢ (List.map (fun a => (List.map (fun b => a.1 * -b.1 * J a.2 b.2) (nuclei ++ List.ofFn fun i => (-1, x i))).sum) (nuclei ++ List.ofFn fun i => (-1, x i))).sum / 2 = …
    simp only [nuclei,List.map_append,List.sum_append,List.map_ofFn,List.sum_ofFn,List.map_cons,List.map_nil,List.sum_cons,List.sum_nil,Function.comp_def,Cn,Nu,Finset.sum_add_distrib,←Finset.mul_sum,add_zero,s !₂[1.533,0,15],s !₂[-1.27,0,15],s !₂[4.026,0,15]]
    ring
  simp only [V,VV,b,c,Pi.one_apply,one_mul,Finset.sum_sub_distrib,←Finset.mul_sum,a]; /-> ⊢ nuclearRepulsion nuclei - κ * Cn - E + (κ * ∑ i, Nu (J (x i)) - ∑ x_1, Nu (K (x x_1))) + 1 / 2 * (2 * ∑ i, ∑ j < i, K (x i) (x j) - κ * ∑ i, ∑ i_1, J (x i) (x i_1)) = ∑ i, ∑ j < i, K (x i) (x j) - ∑ x_1, Nu (K (x x_1)) + nuclearRepulsion nuclei + κ * (-Cn + ∑ i, Nu (J (x i)) - 1 / 2 * ∑ i, ∑ j, J (x i) (x j)) - E -/ ring
lemma link (κ E) (S:Particles 13) (m:S.mass=fun _=>1) (v:∀x,V κ E 1 x=S.potential x-E) (al:∀f,S.Allowed f↔Pauli 7 f∧(κ≠0→∀i,Up f i)) : E∈lowerBounds (S.energy '' {f|S.IsState f})↔Posi κ (V κ E 1) := by
  have A (f) (s:S.IsState f) : S.energy f=(∫ x,den 1 (V κ E 1) f x)+E := by
    have g : Good f := ⟨s.1,s.2.1⟩
    have := integral_add (g.den (iV g κ E 1 fun k i _=>((al f).1 s.2.2.1).2 k i) 1) (g.sq.i.const_mul E)
    --> this : ∫ (a : X), den 1 (V κ E 1) f a + E * f a ^ 2 = (∫ (a : X), den 1 (V κ E 1) f a) + ∫ (a : X), E * f a ^ 2
    rw [integral_const_mul,s.2.2.2,mul_one] at this
    --> this : ∫ (a : X), den 1 (V κ E 1) f a + E * f a ^ 2 = (∫ (a : X), den 1 (V κ E 1) f a) + E
    rw [←this]; refine integral_congr_ae (.of_forall fun x=>?_)
    --> x : Fin 13 → Space
    --> ⊢ (fun x => kinetic S.mass f x + S.potential x * f x ^ 2) x = (fun a => den 1 (V κ E 1) f a + E * f a ^ 2) x
    simp only [den,kinetic,m,v,D,ee,Pi.one_apply,one_mul,←Finset.sum_div]; /-> ⊢ (∑ i, ∑ i_1, (fderiv ℝ f x) (Pi.single i (EuclideanSpace.single i_1 1)) ^ 2) / (2 * 1) + S.potential x * f x ^ 2 = (∑ i, ∑ k, (fderiv ℝ f x) (Pi.single i (EuclideanSpace.single k 1)) ^ 2) / 2 + (S.potential x - E) * f x ^ 2 + E * f x ^ 2 -/ ring
  constructor
  --> ⊢ E ∈ lowerBounds (S.energy '' {f | S.IsState f}) → Posi κ (V κ E 1)
  · intro l f g p u
    --> l : E ∈ lowerBounds (S.energy '' {f | S.IsState f});  f : X → ℝ;  g : Good f;  p : Pauli 7 f
    --> u : κ ≠ 0 → ∀ (i : I), Up f i  ⊢ 0 ≤ ∫ (x : X), den 1 (V κ E 1) f x
    rcases (integral_nonneg (μ:=volume) (f:=fun x=>f x^2) fun x=>sq_nonneg (f x)).eq_or_lt with z|z
    --> z : 0 = ∫ (x : X), f x ^ 2
    · have := (g.sq.s.continuous.ae_eq_iff_eq volume continuous_zero).1 ((integral_eq_zero_iff_of_nonneg (fun x=>sq_nonneg (f x)) g.sq.i).1 z.symm)
      --> this : (fun x => f x ^ 2) = 0
      have : f=fun _=>0 := funext fun x=>by simpa using congrFun this x
      --> this : f = fun x => 0
      simp [this,den,D]
    --> z : 0 < ∫ (x : X), f x ^ 2
    obtain ⟨c,hc⟩ : ∃c:ℝ,c^2=(∫ x,f x^2)⁻¹ := ⟨_,Real.sq_sqrt (inv_pos.2 z).le⟩
    have s : S.IsState fun x=>c*f x := ⟨contDiff_const.mul g.s,g.c.mul_left,(al _).2 ⟨fun i j a b x=>by simp [p i j a b x],fun k i x n=>u k i x (right_ne_zero_of_mul n)⟩,by simp only [mul_pow,integral_const_mul,hc,inv_mul_cancel₀ z.ne']⟩
    have t := l ⟨_,s,rfl⟩
    --> t : E ≤ S.energy fun x => c * f x
    have e (x) : den 1 (V κ E 1) (fun x=>c*f x) x=c^2*den 1 (V κ E 1) f x := by
      simp [den,D,fderiv_const_mul (g.d x),mul_pow,←Finset.mul_sum]; /-> ⊢ (c ^ 2 * ∑ i, ∑ i_1, (fderiv ℝ f x) (ee i i_1) ^ 2) / 2 + V κ E 1 x * (c ^ 2 * f x ^ 2) = c ^ 2 * ((∑ i, ∑ k, (fderiv ℝ f x) (ee i k) ^ 2) / 2 + V κ E 1 x * f x ^ 2) -/ ring
    simp only [A _ s,e,integral_const_mul,hc,le_add_iff_nonneg_left] at t
    --> t : 0 ≤ (∫ (x : X), f x ^ 2)⁻¹ * ∫ (a : X), den 1 (V κ E 1) f a
    exact nonneg_of_mul_nonneg_right t (inv_pos.2 z)
  --> ⊢ Posi κ (V κ E 1) → E ∈ lowerBounds (S.energy '' {f | S.IsState f})
  · rintro P _ ⟨f,s,rfl⟩
    --> P : Posi κ (V κ E 1);  f : (Fin 13 → Space) → ℝ;  s : f ∈ {f | S.IsState f}  ⊢ E ≤ S.energy f
    have a := (al f).1 s.2.2.1
    --> a : Pauli 7 f ∧ (κ ≠ 0 → ∀ (i : I), Up f i)
    linarith [A f s,P f ⟨s.1,s.2.1⟩ a.1 a.2]
lemma infs {A B:Set ℝ} {a b:ℝ} (p:0 ≤ a) (h:∀E∈lowerBounds A,E-a∈lowerBounds B) (k:∀E∈lowerBounds B,E-b∈lowerBounds A) : sInf A-a ≤ sInf B := by
  by_cases d:BddBelow A
  --> d : BddBelow A
  · rcases B.eq_empty_or_nonempty with rfl|n
    --> h : ∀ E ∈ lowerBounds A, E - a ∈ lowerBounds ∅;  k : ∀ E ∈ lowerBounds ∅, E - b ∈ lowerBounds A
    --> ⊢ sInf A - a ≤ sInf ∅
    · have : A=∅ := Set.eq_empty_of_forall_notMem fun x m=>by linarith [k (x+b+1) (by simp) m]
      simpa [this]
    --> n : B.Nonempty
    exact le_csInf n (h _ fun _ m=>csInf_le d m)
  --> d : ¬BddBelow A
  rw [Real.sInf_of_not_bddBelow d,Real.sInf_of_not_bddBelow fun ⟨E,m⟩=>d ⟨_,k E m⟩]; /-> ⊢ 0 - a ≤ 0 -/ linarith
theorem main : Facts → Claim (-6.735) ∧ ¬Claim (3.72901) := by
  intro _
  --> a✝ : Facts
  have a (E) := link 0 E (molecule 13 7 nuclei) rfl (by simp [Veq,molecule]) (by simp [molecule])
  --> a : ∀ (E : ℝ), E ∈ lowerBounds ((molecule 13 7 nuclei).energy '' {f | (molecule 13 7 nuclei).IsState f}) ↔ Posi 0 (V 0 E 1)
  have b (E) := link 1 E (aboveSurface 1 13 7 nuclei) rfl (fun x=>Veq _ _ _) (fun f=>and_congr Iff.rfl ⟨fun h _ i x n=>h x n i,fun h x n i=>h one_ne_zero i x n⟩)
  --> b : ∀ (E : ℝ), E ∈ lowerBounds ((aboveSurface 1 13 7 nuclei).energy '' {f | (aboveSurface 1 13 7 nuclei).IsState f}) ↔ Posi 1 (V 1 E 1)
  have l (E h) := (b _).2 (lower ((a E).1 h))
  --> l : ∀ E ∈ lowerBounds ((molecule 13 7 nuclei).energy '' {f | (molecule 13 7 nuclei).IsState f}), E - 6.735 ∈ lowerBounds ((aboveSurface 1 13 7 nuclei).energy '' {f | (aboveSurface 1 13 7 nuclei).IsState f})
  have u (E h) := (a _).2 (upper ((b E).1 h))
  --> u : ∀ E ∈ lowerBounds ((aboveSurface 1 13 7 nuclei).energy '' {f | (aboveSurface 1 13 7 nuclei).IsState f}), E - 3.729 ∈ lowerBounds ((molecule 13 7 nuclei).energy '' {f | (molecule 13 7 nuclei).IsState f})
  have x := infs (by norm_num) l u
  --> x : sInf ((molecule 13 7 nuclei).energy '' {f | (molecule 13 7 nuclei).IsState f}) - 6.735 ≤ sInf ((aboveSurface 1 13 7 nuclei).energy '' {f | (aboveSurface 1 13 7 nuclei).IsState f})
  have y := infs (by norm_num) u l
  --> y : sInf ((aboveSurface 1 13 7 nuclei).energy '' {f | (aboveSurface 1 13 7 nuclei).IsState f}) - 3.729 ≤ sInf ((molecule 13 7 nuclei).energy '' {f | (molecule 13 7 nuclei).IsState f})
  simp only [Claim,quantity,Particles.groundEnergy,not_le]; /-> ⊢ -6.735 ≤ sInf ((aboveSurface 1 13 7 nuclei).energy '' {ψ | (aboveSurface 1 13 7 nuclei).IsState ψ}) - sInf ((molecule 13 7 nuclei).energy '' {ψ | (molecule 13 7 nuclei).IsState ψ}) ∧ sInf ((aboveSurface 1 13 7 nuclei).energy '' {ψ | (aboveSurface 1 13 7 nuclei).IsState ψ}) - sInf ((molecule 13 7 nuclei).energy '' {ψ | (molecule 13 7 nuclei).IsState ψ}) < 3.72901 -/ constructor <;> linarith only [x,y]
```
